# Energy of the cluster LiSiNH₃⁻: bounds proved in Lean

## Problem

I want rigorous lower and upper bounds on the ground-state energy of the cluster LiSiNH₃⁻, in hartree. It has 28 electrons, whose total spin is free. The Hamiltonian is the nonrelativistic Coulomb one, with fixed point nuclei, and the energy includes their repulsion. The Lean file below gives their positions in bohr.

## Result

The exact value is between -377.5326 and -352.5205. The bounds differ by 6.6% of the size of the lower one.

## The claim in Lean 4

```lean
import Mathlib

open MeasureTheory

abbrev Space := EuclideanSpace ℝ (Fin 3)

/-- `N` quantum particles: their masses, their potential energy, and a condition on their wave function. -/
structure Particles (N : ℕ) where
  mass : Fin N → ℝ
  potential : (Fin N → Space) → ℝ
  Allowed : ((Fin N → Space) → ℝ) → Prop

def Particles.IsState {N : ℕ} (S : Particles N) (ψ : (Fin N → Space) → ℝ) : Prop :=
  ContDiff ℝ (⊤ : ℕ∞) ψ ∧ HasCompactSupport ψ ∧ S.Allowed ψ ∧ ∫ x, ψ x ^ 2 = 1

noncomputable def kinetic {N : ℕ} (mass : Fin N → ℝ) (ψ : (Fin N → Space) → ℝ)
    (x : Fin N → Space) : ℝ :=
  ∑ i, ∑ k, fderiv ℝ ψ x (Pi.single i (EuclideanSpace.single k 1)) ^ 2 / (2 * mass i)

noncomputable def Particles.energy {N : ℕ} (S : Particles N) (ψ : (Fin N → Space) → ℝ) : ℝ :=
  ∫ x, (kinetic S.mass ψ x + S.potential x * ψ x ^ 2)

noncomputable def Particles.groundEnergy {N : ℕ} (S : Particles N) : ℝ :=
  sInf (S.energy '' {ψ | S.IsState ψ})

/-- The Pauli principle for electrons, of which the first `up` have spin up and the rest spin down. -/
def Pauli {N : ℕ} (up : ℕ) (ψ : (Fin N → Space) → ℝ) : Prop :=
  ∀ i j : Fin N, i ≠ j → (i.val < up ↔ j.val < up) → ∀ x, ψ (x ∘ Equiv.swap i j) = -ψ x

/-- The Coulomb energy of electrons at `x`, among nuclei given as (charge, position). -/
noncomputable def coulomb {N : ℕ} (nuclei : List (ℝ × Space)) (x : Fin N → Space) : ℝ :=
  ∑ i, ((∑ j ∈ Finset.Iio i, 1 / ‖x i - x j‖) - (nuclei.map fun n => n.1 / ‖x i - n.2‖).sum)

/-- The Coulomb repulsion of the nuclei, with each pair counted once. -/
noncomputable def nuclearRepulsion : List (ℝ × Space) → ℝ
  | [] => 0
  | n :: rest => (rest.map fun m => n.1 * m.1 / ‖n.2 - m.2‖).sum + nuclearRepulsion rest

/-- `N` electrons, `up` of them with spin up, among fixed nuclei. -/
noncomputable def molecule (N up : ℕ) (nuclei : List (ℝ × Space)) : Particles N where
  mass _ := 1
  potential x := coulomb nuclei x + nuclearRepulsion nuclei
  Allowed := Pauli up

/-- The same particles, with a further condition on their wave function. -/
def Particles.restrict {N : ℕ} (S : Particles N) (P : ((Fin N → Space) → ℝ) → Prop) : Particles N :=
  { S with Allowed := fun ψ => S.Allowed ψ ∧ P ψ }

/-- The same particles, with `V` added to their potential energy. -/
def Particles.perturb {N : ℕ} (S : Particles N) (V : (Fin N → Space) → ℝ) : Particles N :=
  { S with potential := fun x => S.potential x + V x }

/-- The energy levels, by the min-max principle. They are counted from 0, with multiplicity. -/
noncomputable def Particles.level {N : ℕ} (S : Particles N) (k : ℕ) : ℝ :=
  sInf {E | ∃ ψ : Fin (k + 1) → (Fin N → Space) → ℝ, ∀ c : Fin (k + 1) → ℝ, ∑ a, c a ^ 2 = 1 →
    S.IsState (∑ a, c a • ψ a) ∧ S.energy (∑ a, c a • ψ a) ≤ E}

noncomputable def mean {N : ℕ} (f ψ : (Fin N → Space) → ℝ) : ℝ :=
  ∫ x, f x * ψ x ^ 2

/-- The value of `A` in the ground state, or its least value if there are several: the lower limit of
`A ψ` as the energy of `ψ` tends to the lowest. -/
noncomputable def Particles.groundValue {N : ℕ} (S : Particles N) (A : ((Fin N → Space) → ℝ) → ℝ) : ℝ :=
  sSup {a | ∃ ε > 0, ∀ ψ, S.IsState ψ → S.energy ψ ≤ S.groundEnergy + ε → a ≤ A ψ}

noncomputable def nuclei : List (ℝ × Space) :=
  [(3, !₂[0.063, 0.604, -5.491]), (7, !₂[-0.088, 1.358, 2.47]), (14, !₂[-0.016, -1.121, 0.586]),
   (1, !₂[0.306, 3.141, 1.833]), (1, !₂[0.81, 0.063, -2.306]), (1, !₂[-0.466, 1.164, -8.556])]

noncomputable def quantity : ℝ :=
  (molecule 28 14 nuclei).groundEnergy

def Claim (bound : ℝ) : Prop :=
  bound ≤ quantity
```

## Numerical facts

These assertions were checked in ball arithmetic. The proof assumes them, as the proposition `Facts` about exact real numbers, with their definitions in the namespace `Numerics`. A body of `...` stands for an array in the certificate.

```python
bits = 64
PI = pi
def sz(i: Nat) -> Nat: ...
def par(i: Nat) -> Real: ...
def ptd(p: Nat, k: Nat) -> Real: ...
def gl(f: Nat, i: Nat) -> Real: ...
def gp(f: Nat, i: Nat) -> Nat: ...
def uc(i: Nat) -> Real: ...
def wd(i: Nat) -> Real: ...
def sc(i: Nat) -> Real: ...
def lev(l: Nat) -> Real: ...
def glen(a: Nat) -> Nat: ...
def ugd(a: Nat, i: Nat) -> Real: ...
def child(i: Nat) -> Nat: ...
def info(i: Nat) -> Nat: ...
def root(i: Nat) -> Nat: ...
def XM(a: Nat, i: Nat) -> Real: ...
def PM(a: Nat, i: Nat) -> Real: ...
def R1(a: Nat, i: Nat) -> Real: ...
def R2(a: Nat, i: Nat) -> Real: ...
def LM(a: Nat, i: Nat) -> Real: ...
def C0(a: Nat, i: Nat) -> Real: ...
# Families of normalised Gaussians: 0 one-body basis, 1 potential U and its cover W, 2 Hartree-Fock basis, 3 screening charge.
nE = sz(0)
nB = sz(1)
nH = sz(2)
nC = sz(3)
nU = sz(4)
nS = sz(5)
nP = sz(6)
nK = nP + nE
def sel(k: Nat, x: Real, y: Real, z: Real) -> Real:
    return x if k == 0 else y if k == 1 else z
@table(sz(7), 3)
def pt(p: Nat, k: Nat) -> Real:
    return sel(k, 0.063, 0.604, -5.491) if p == 0 else sel(k, -0.088, 1.358, 2.47) if p == 1 else sel(k, -0.016, -1.121, 0.586) if p == 2 else sel(k, 0.306, 3.141, 1.833) if p == 3 else sel(k, 0.81, 0.063, -2.306) if p == 4 else sel(k, -0.466, 1.164, -8.556) if p == 5 else ptd(p, k)
def ZZ(p: Nat) -> Nat:
    return 3 if p == 0 else 7 if p == 1 else 14 if p == 2 else 1 if p < 6 else 0
@table(4, nB)
def gv(f: Nat, i: Nat) -> Real:
    return exp(gl(f, i))
def hk(v: Real, u: Real) -> Real:
    w = PI * v
    return exp(-u / v) / (w * sqrt(w))
def lk(v: Real, u: Real) -> Real:
    return (3 / v - 2 * u / v**2) * hk(v, u)
def llk(v: Real, u: Real) -> Real:
    return (15 / v**2 - 20 * u / v**3 + 4 * u**2 / v**4) * hk(v, u)
def pot(v: Real, u: Real) -> Real:
    return 2 / sqrt(pi * v) * boys(0, u / v) if u * 1000000 < v else erf(sqrt(u / v)) / sqrt(u)
def n3(x: Real, y: Real, z: Real) -> Real:
    return x * x + y * y + z * z
def dd(p: Nat, q: Nat) -> Real:
    return n3(pt(p, 0) - pt(q, 0), pt(p, 1) - pt(q, 1), pt(p, 2) - pt(q, 2))
def dl(i: Nat, j: Nat) -> Real:
    return real(1) if i == j else real(0)
def tw(i: Nat, j: Nat) -> Real:
    return real(1) if i == j else real(2)
@table(3, sz(8), sz(8))
def ps(f: Nat, i: Nat, j: Nat) -> Real:
    return hk(gv(f, i) + gv(f, j), dd(gp(f, i), gp(f, j)))
@table(3, sz(8), sz(8))
def pv(f: Nat, i: Nat, j: Nat) -> Real:
    return gv(f, i) * gv(f, j) / (gv(f, i) + gv(f, j))
def mx(f: Nat, i: Nat, g: Nat, j: Nat, k: Nat) -> Real:
    return (gv(g, j) * pt(gp(f, i), k) + gv(f, i) * pt(gp(g, j), k)) / (gv(f, i) + gv(g, j))
@table(3, sz(8), sz(8), 3)
def px(f: Nat, i: Nat, j: Nat, k: Nat) -> Real:
    return mx(f, i, f, j, k)
def d4(f: Nat, i: Nat, j: Nat, g: Nat, k: Nat, l: Nat) -> Real:
    return n3(px(f, i, j, 0) - px(g, k, l, 0), px(f, i, j, 1) - px(g, k, l, 1), px(f, i, j, 2) - px(g, k, l, 2))
def d3(p: Nat, f: Nat, i: Nat, g: Nat, j: Nat) -> Real:
    return n3(pt(p, 0) - mx(f, i, g, j, 0), pt(p, 1) - mx(f, i, g, j, 1), pt(p, 2) - mx(f, i, g, j, 2))
def ov(f: Nat, i: Nat, g: Nat, j: Nat) -> Real:
    return hk(gv(f, i) + gv(g, j), dd(gp(f, i), gp(g, j)))
def ki(f: Nat, i: Nat, g: Nat, j: Nat) -> Real:
    return lk(gv(f, i) + gv(g, j), dd(gp(f, i), gp(g, j)))
Enn = sum(real(ZZ(p)) * ZZ(q) / sqrt(dd(p, q)) for q in range(6) for p in range(q))
mg = 1.0001
kap = par(0)
om = par(1)
gam = par(2)
assert kap < 1 and 0 <= gam and nU <= nB and 6 <= nS

# The one-body operator T - U.
@table(nB)
def sw(i: Nat) -> Real:
    return sqrt(abs(wd(i)))
@table(nB, nB)
def DM(i: Nat, j: Nat) -> Real:
    return sw(i) * sw(j) * pot(gv(1, i) + gv(1, j), dd(gp(1, i), gp(1, j))) / (2 * pi) / (1 - kap)
@table(nP, nB)
def XD(a: Nat, j: Nat) -> Real:
    return sum(XM(a, i) * DM(i, j) for i in range(nB))
@table(nB, nB)
def RD(k: Nat, j: Nat) -> Real:
    return mg * DM(k, j) - sum(XM(a, k) * XD(a, j) for a in range(nP))
@table(nP, nB)
def XRD(a: Nat, k: Nat) -> Real:
    return sum(XM(a, j) * RD(k, j) for j in range(nB))
assert psd(nB, lambda k, l: dl(k, l) - (mg * RD(k, l) - sum(XM(a, l) * XRD(a, k) for a in range(nP))))
@table(nB, nB)
def RR(k: Nat, j: Nat) -> Real:
    return mg * dl(k, j) - sum(XM(a, k) * XM(a, j) for a in range(nP))
@table(nP, nB)
def XR(a: Nat, j: Nat) -> Real:
    return sum(XM(a, k) * RR(k, j) for k in range(nB))
assert psd(nB, lambda i, j: (mg * RR(i, j) - sum(XM(a, i) * XR(a, j) for a in range(nP))) + sum(PM(a, i) * PM(a, j) for a in range(nP)) - dl(i, j))
@table(nP, nB)
def PC(a: Nat, i: Nat) -> Real:
    return PM(a, i) * sw(i)
@table(nU, nE)
def UEc(k: Nat, i: Nat) -> Real:
    return uc(k) * ov(1, k, 0, i)
@table(nU, nE)
def UEv(k: Nat, i: Nat) -> Real:
    return gv(1, k) * gv(0, i) / (gv(1, k) + gv(0, i))
@table(nU, nE, 3)
def UEx(k: Nat, i: Nat, c: Nat) -> Real:
    return mx(1, k, 0, i, c)
def d3u(p: Nat, k: Nat, i: Nat) -> Real:
    return n3(pt(p, 0) - UEx(k, i, 0), pt(p, 1) - UEx(k, i, 1), pt(p, 2) - UEx(k, i, 2))
@table(2, nB, nE)
def GA(f: Nat, b: Nat, i: Nat) -> Real:
    return ki(0, i, f, b) - sum(UEc(k, i) * hk(gv(f, b) + UEv(k, i), d3u(gp(f, b), k, i)) for k in range(nU)) if f == 1 or b < nE else 0
@table(nE, nE)
def LU(j: Nat, i: Nat) -> Real:
    return sum(UEc(k, i) * lk(gv(0, j) + UEv(k, i), d3u(gp(0, j), k, i)) for k in range(nU))
@table(nU, nU)
def UUc(k: Nat, l: Nat) -> Real:
    return tw(k, l) * uc(k) * uc(l) * ps(1, k, l)
@table(nE, nE)
def AA(i: Nat, j: Nat) -> Real:
    return llk(gv(0, i) + gv(0, j), dd(gp(0, i), gp(0, j))) - LU(i, j) - LU(j, i) + om * (GA(0, i, j) + GA(0, j, i) + om * ov(0, i, 0, j)) + ps(0, i, j) * sum(UUc(k, l) * hk(pv(0, i, j) + pv(1, k, l), d4(0, i, j, 1, k, l)) for k in range(nU) for l in range(k + 1)) if j <= i else 0
@table(nB, nB)
def BB(i: Nat, j: Nat) -> Real:
    return ov(1, i, 1, j)
@table(nP, nB)
def PB(a: Nat, j: Nat) -> Real:
    return sum(PC(a, i) * BB(i, j) for i in range(nB))
@table(nP, nE)
def PE(a: Nat, j: Nat) -> Real:
    return sum(PC(a, i) * ov(1, i, 0, j) for i in range(nB))
def PV(a: Nat, b: Nat) -> Real:
    return sum(PC(a, i) * (PB(b, i) if b < nP else GA(1, i, b - nP) + om * ov(1, i, 0, b - nP)) for i in range(nB))
@table(nK, nK)
def SS(a: Nat, b: Nat) -> Real:
    return PV(a, b) if a < nP else PV(b, a) if b < nP else AA(a - nP, b - nP) if b <= a else AA(b - nP, a - nP)
@table(nE, nE)
def MM(i: Nat, j: Nat) -> Real:
    return GA(0, j, i) + om * ov(0, j, 0, i) + sum(PE(a, i) * PE(a, j) for a in range(nP))
@table(nE, nE)
def RM(k: Nat, j: Nat) -> Real:
    return sum(R1(k, i) * MM(i, j) for i in range(nE))
assert psd(nE, lambda k, l: dl(k, l) - sum(R1(l, j) * RM(k, j) for j in range(nE)))
@table(nK, nK)
def RS(k: Nat, j: Nat) -> Real:
    return sum(R2(k, i) * SS(i, j) for i in range(nK))
assert psd(nK, lambda k, l: dl(k, l) - sum(R2(l, j) * RS(k, j) for j in range(nK)))
@table(nE, nK)
def RQ(k: Nat, a: Nat) -> Real:
    return sum(R1(k, i) * PE(a, i) for i in range(nE)) if a < nP else R1(k, a - nP)
assert psd(nK, lambda a, b: gam * sum(R2(k, a) * R2(k, b) for k in range(nK)) + sum(RQ(k, a) * RQ(k, b) for k in range(nE)) + sum(LM(k, a) * LM(k, b) for k in range(sz(9))) - sum(dl(k, a) * dl(k, b) for k in range(nP)))
LL = sum(LM(k, a) * SS(a, b) * LM(k, b) for k in range(sz(9)) for a in range(nK) for b in range(nK))

# Pointwise inequalities, on trees of boxes.
def cr(k: Nat) -> Real:
    return (real(32) if k == 0 else -96 if k == 1 else real(96) if k == 2 else -31) / ((real(k) + 2) * sqrt(real(k) + 2))
cn = sum(cr(k) for k in range(4))
assert 0 < cn
@table(4)
def cs(k: Nat) -> Real:
    return cr(k) / cn
@table(sz(10), 4)
def sv(l: Nat, k: Nat) -> Real:
    return exp(lev(l)) / (real(k) + 2)
@table(sz(10))
def se(l: Nat) -> Real:
    return sum(cs(k) * pot(sv(l, k) + sv(l, j), 0) * cs(j) for k in range(4) for j in range(4)) / 2
tau = 0.9999568
v0 = 0.00000000000001
c0 = par(3)
def ppot(c: Real, v: Real, u: Real) -> Real:
    return c * pot(v, u) if 0 < c else 0
def phk(c: Real, v: Real, u: Real) -> Real:
    return c * hk(v, u) if 0 < c else 0
def Hf(s: Real, a: Nat, l: Nat, u: Real) -> Real:
    return sum(sum(ppot(s * (sc(i) * cs(k)), sv(l, k) + gv(3, i), u) for k in range(4)) if gp(3, i) == a else 0 for i in range(nC)) + sum(phk(s * (tau * uc(i)), gv(1, i), u) if gp(1, i) == a else 0 for i in range(nU)) + ppot(s * -real(ZZ(a)), v0, u)
def ug(a: Nat, i: Nat) -> Real:
    return abs(ugd(a, i))
@table(nS, sz(10), sz(11))
def HP(a: Nat, l: Nat, i: Nat) -> Real:
    return Hf(1, a, l, ug(a, i)) if i <= glen(a) else 0
@table(nS, sz(10), sz(11))
def HR(a: Nat, l: Nat, i: Nat) -> Real:
    return HP(a, l, i) - Hf(-1, a, l, ug(a, i)) if i <= glen(a) else 0
@table(nS, sz(10), sz(11))
def HE(a: Nat, l: Nat, i: Nat) -> Real:
    return HP(a, l, i) + HP(a, l, i + 1) - 2 * Hf(1, a, l, (ug(a, i) + ug(a, i + 1)) / 2) if i < glen(a) else 0
def find(a: Nat, u: Real, i: Nat, n: Nat) -> Nat:
    return i if n == 0 else find(a, u, i + 2**(n - 1) if i + 2**(n - 1) < glen(a) and ug(a, i + 2**(n - 1)) < u else i, n - 1)
def cell(a: Nat, l: Nat, b: Real, i: Nat) -> Real:
    return min(HR(a, l, i) - b * ug(a, i), HR(a, l, i + 1) - b * ug(a, i + 1)) - HE(a, l, i)
def scan(a: Nat, l: Nat, b: Real, i: Nat, n: Nat) -> Real:
    return cell(a, l, b, i) if n == 0 else min(scan(a, l, b, i, n - 1), cell(a, l, b, i + n))
def ulo(p: Nat, x: Real, y: Real, z: Real, hx: Real, hy: Real, hz: Real) -> Real:
    return n3(max(abs(x - pt(p, 0)) - hx, 0), max(abs(y - pt(p, 1)) - hy, 0), max(abs(z - pt(p, 2)) - hz, 0))
def uhi(p: Nat, x: Real, y: Real, z: Real, hx: Real, hy: Real, hz: Real) -> Real:
    return n3(abs(x - pt(p, 0)) + hx, abs(y - pt(p, 1)) + hy, abs(z - pt(p, 2)) + hz)
def umid(p: Nat, x: Real, y: Real, z: Real) -> Real:
    return n3(x - pt(p, 0), y - pt(p, 1), z - pt(p, 2))
def leafA(l: Nat, x: Real, y: Real, z: Real, hx: Real, hy: Real, hz: Real) -> Nat:
    @table(nS)
    def i0(a: Nat) -> Nat:
        return find(a, ulo(a, x, y, z, hx, hy, hz), 0, 13)
    @table(nS)
    def ni(a: Nat) -> Nat:
        return find(a, uhi(a, x, y, z, hx, hy, hz), 0, 13) - i0(a)
    @table(nS)
    def be(a: Nat) -> Real:
        return (HR(a, l, i0(a) + ni(a) + 1) - HR(a, l, i0(a))) / (ug(a, i0(a) + ni(a) + 1) - ug(a, i0(a)))
    return 0 if sum(0 if i0(a) + ni(a) < glen(a) and (ug(a, i0(a)) <= 0 or ug(a, i0(a)) <= ulo(a, x, y, z, hx, hy, hz)) and uhi(a, x, y, z, hx, hy, hz) <= ug(a, i0(a) + ni(a) + 1) else 1 for a in range(nS)) == 0 and c0 + se(l) <= sum(scan(a, l, be(a), i0(a), ni(a)) + be(a) * umid(a, x, y, z) for a in range(nS)) - 2 * (hx * abs(sum(be(a) * (x - pt(a, 0)) for a in range(nS))) + hy * abs(sum(be(a) * (y - pt(a, 1)) for a in range(nS))) + hz * abs(sum(be(a) * (z - pt(a, 2)) for a in range(nS)))) + min(sum(be(a) for a in range(nS)), 0) * n3(hx, hy, hz) else 1
# Tree 0 shows U <= W + om, and tree 1 bounds the weight of the gradient in Poincare's inequality.
@table(2, nB)
def bc(t: Nat, i: Nat) -> Real:
    return (abs(wd(i)) - (uc(i) if i < nU else 0) if t == 0 else -(abs(wd(i)) * gv(1, i))) * hk(gv(1, i), 0)
def blim(t: Nat) -> Real:
    return -om if t == 0 else -kap
@table(2, nB)
def far(t: Nat, i: Nat) -> Real:
    return gv(1, i) * log(2 + abs(bc(t, i)) * 1000000)
@table(2, nB)
def farv(t: Nat, i: Nat) -> Real:
    return min(bc(t, i), 0) * exp(-far(t, i) / gv(1, i))
def slope(c: Real, v: Real, lo: Real, hi: Real) -> Real:
    return -c * exp(-((lo + hi) / 2) / v) / v if 0 < c else c * (exp(-hi / v) - exp(-lo / v)) / (hi - lo)
def icpt(c: Real, v: Real, lo: Real, hi: Real, b: Real) -> Real:
    return -b * (v + (lo + hi) / 2) if 0 < c else c * exp(-lo / v) - b * lo
def leafB(t: Nat, x: Real, y: Real, z: Real, hx: Real, hy: Real, hz: Real) -> Nat:
    @table(nB)
    def nr(a: Nat) -> Nat:
        return 0 if far(t, a) <= ulo(gp(1, a), x, y, z, hx, hy, hz) else 1
    @table(nB)
    def be(a: Nat) -> Real:
        return 0 if nr(a) == 0 else slope(bc(t, a), gv(1, a), ulo(gp(1, a), x, y, z, hx, hy, hz), uhi(gp(1, a), x, y, z, hx, hy, hz))
    def gr(k: Nat, w: Real) -> Real:
        return abs(sum(0 if nr(a) == 0 else be(a) * (w - pt(gp(1, a), k)) for a in range(nB)))
    return 0 if blim(t) <= sum(farv(t, a) if nr(a) == 0 else icpt(bc(t, a), gv(1, a), ulo(gp(1, a), x, y, z, hx, hy, hz), uhi(gp(1, a), x, y, z, hx, hy, hz), be(a)) + be(a) * umid(gp(1, a), x, y, z) for a in range(nB)) - 2 * (hx * gr(0, x) + hy * gr(1, y) + hz * gr(2, z)) + min(sum(be(a) for a in range(nB)), 0) * n3(hx, hy, hz) else 1
def tree(t: Nat, i: Nat, x: Real, y: Real, z: Real, hx: Real, hy: Real, hz: Real, w: Nat, n: Nat) -> Nat:
    return 1 if n == 0 else ((leafB(t, x, y, z, hx, hy, hz) if t < 2 else leafA(info(i), x, y, z, hx, hy, hz)) if i % 8 == w else 0) if child(i) == 0 else tree(t, child(i), x - hx / 2, y, z, hx / 2, hy, hz, w, n - 1) + tree(t, child(i) + 1, x + hx / 2, y, z, hx / 2, hy, hz, w, n - 1) if info(i) == 0 else tree(t, child(i), x, y - hy / 2, z, hx, hy / 2, hz, w, n - 1) + tree(t, child(i) + 1, x, y + hy / 2, z, hx, hy / 2, hz, w, n - 1) if info(i) == 1 else tree(t, child(i), x, y, z - hz / 2, hx, hy, hz / 2, w, n - 1) + tree(t, child(i) + 1, x, y, z + hz / 2, hx, hy, hz / 2, w, n - 1)
assert all(gp(1, i) < nS for i in range(nU)) and all(gp(3, i) < nS for i in range(nC))
def uout(p: Nat) -> Real:
    return max(1048576 - (abs(pt(p, 0)) + abs(pt(p, 1)) + abs(pt(p, 2))), 0)**2
assert c0 + se(0) <= -sum(Hf(-1, a, 0, uout(a)) for a in range(nS))
assert all(blim(t) <= sum(min(bc(t, i), 0) * exp(-uout(gp(1, i)) / gv(1, i)) for i in range(nB)) for t in range(2))
assert all(tree(t, root(t), 0, 0, 0, 1048576, 1048576, 1048576, w, 200) == 0 for t in range(3) for w in range(8))
Ecc = sum(sc(i) * pot(gv(3, i) + gv(3, j), dd(gp(3, i), gp(3, j))) * sc(j) for i in range(nC) for j in range(nC)) / 2
lower = Enn - Ecc + 28 * (c0 - tau * (gam + om)) - 2 * tau * LL
assert -377.5326 <= show(lower)

# The Slater determinant.
@table(14, nH)
def CS(a: Nat, q: Nat) -> Real:
    return sum(C0(a, p) * ps(2, p, q) for p in range(nH))
# Gram-Schmidt: columns below nH hold an orbital, and column nH its squared norm.
@table(14, nH + 1)
def CG(a: Nat, p: Nat) -> Real:
    return C0(a, p) - sum(sum(CG(b, q) * CS(a, q) for q in range(nH)) / CG(b, nH) * CG(b, p) for b in range(a)) if p < nH else sum(CG(a, q) * ps(2, q, r) * CG(a, r) for q in range(p) for r in range(p))
assert all(0 < CG(a, nH) for a in range(14))
@table(14, nH)
def CO(a: Nat, p: Nat) -> Real:
    return CG(a, p) / sqrt(CG(a, nH))
@table(nH, nH)
def DH(p: Nat, q: Nat) -> Real:
    return sum(CO(a, p) * CO(a, q) for a in range(14))
E1 = sum(DH(p, q) * (ki(2, p, 2, q) - sum(ZZ(a) * (ps(2, p, q) * pot(pv(2, p, q), d3(a, 2, p, 2, q))) for a in range(6))) for p in range(nH) for q in range(nH))
@table(nH, nH)
def E2p(p: Nat, q: Nat) -> Real:
    return sum(tw(r, s) * ((4 * DH(p, q) * DH(r, s) - DH(p, r) * DH(q, s) - DH(p, s) * DH(q, r)) * (ps(2, p, q) * ps(2, r, s) * pot(pv(2, p, q) + pv(2, r, s), d4(2, p, q, 2, r, s)))) for r in range(nH) for s in range(r + 1)) if q <= p else 0
upper = Enn + 2 * E1 + sum(tw(p, q) * E2p(p, q) for p in range(nH) for q in range(p + 1)) / 2
assert show(upper) < -352.5205
```

The certificate's arrays, by value or by size: sz = [273, 1824, 104, 80, 165, 46, 40, 2218, 273, 14, 67, 2481]; par = [0.45, 0.022, 0.2083726150268319, -0.043]; ptd: 2218 × 3; gl: 4 × 1824; gp: 4 × 1824; uc: 165; wd: 1824; sc: 80; lev: 67; glen: 46; ugd: 46 × 2481; child: 1525295; info: 1525295; root = [0, 268935, 368510, 1525295]; XM: 40 × 1824; PM: 40 × 1824; R1: 273 × 273; R2: 313 × 313; LM: 14 × 313; C0: 14 × 104.

The calls to `show` printed:

```text
[-377.4997166032259332535403 +/- 4.76e-10]
[-352.5309467306763865634966 +/- 5.71e-4]
```

## Proof

Comments that start with `-->` or `/->` are Lean's own output: what is new in the first goal and its hypotheses before the next tactic, apart from very long entries. In them, … is a subterm that hasn't changed since that goal or hypothesis was last shown.

```lean
open MeasureTheory Real Finset Numerics
noncomputable section
structure BI {α : Type*} [MeasureSpace α] (f : α → ℝ) : Prop where
  m : Measurable f
  i : Integrable f
  b : ∃ C, ∀ x, |f x| ≤ C
section
variable {α : Type*} [MeasureSpace α] {f g h : α → ℝ}
lemma BI.mi (hf : BI f) (hg : Integrable g) : Integrable fun x => f x * g x := by
  obtain ⟨C, h⟩ := hf.b
  --> C : ℝ;  h : ∀ (x : α), |f x| ≤ C
  exact hg.bdd_mul hf.i.1 (ae_of_all _ h)
lemma BI.mul (hf : BI f) (hg : BI g) : BI fun x => f x * g x := by
  obtain ⟨C, h⟩ := hf.b
  obtain ⟨D, k⟩ := hg.b
  exact ⟨hf.m.mul hg.m, hf.mi hg.i, C*D, fun x => by
    rw [abs_mul]; exact mul_le_mul (h x) (k x) (abs_nonneg _) ((abs_nonneg _).trans (h x))⟩
lemma BI.add (hf : BI f) (hg : BI g) : BI fun x => f x + g x := by
  obtain ⟨C, h⟩ := hf.b
  obtain ⟨D, k⟩ := hg.b
  exact ⟨hf.m.add hg.m, hf.i.add hg.i, C+D, fun x => (abs_add_le _ _).trans (add_le_add (h x) (k x))⟩
lemma BI.cm (hf : BI f) (c : ℝ) : BI fun x => c * f x := by
  obtain ⟨C, h⟩ := hf.b
  exact ⟨hf.m.const_mul c, hf.i.const_mul c, |c| * C, fun x => by rw [abs_mul]; gcongr; exact h x⟩
lemma BI.sub (hf : BI f) (hg : BI g) : BI fun x => f x - g x := by
  simpa [sub_eq_add_neg] using hf.add (hg.cm (-1))
lemma BI.sum {ι} (s : Finset ι) {f : ι → α → ℝ} (h : ∀ i, BI (f i)) : BI fun x => ∑ i ∈ s, f i x := …  -- left out, as it's much like another proof
def ip (f g : α → ℝ) : ℝ := ∫ x, f x * g x
def lc {ι} (s : Finset ι) (c : ι → ℝ) (f : ι → α → ℝ) (x : α) : ℝ := ∑ i ∈ s, c i * f i x
lemma BI.lc {ι} {s : Finset ι} {c} {f : ι → α → ℝ} (h : ∀ i, BI (f i)) : BI (lc s c f) :=
  BI.sum s fun i => (h i).cm _
lemma ipc (f g : α → ℝ) : ip f g = ip g f := by simp [ip, mul_comm]
lemma ip0 (f : α → ℝ) : 0 ≤ ip f f := integral_nonneg fun _ => mul_self_nonneg _
lemma ipl' {ι} {s : Finset ι} {c} {f : ι → α → ℝ} (h : ∀ i, Integrable fun x => f i x * g x) :
    ip (lc s c f) g = ∑ i ∈ s, c i * ip (f i) g := by
  simp only [ip, lc, sum_mul, mul_assoc]
  --> ⊢ ∫ (x : α), ∑ x_1 ∈ s, c x_1 * (f x_1 x * g x) = ∑ i ∈ s, c i * ∫ (x : α), f i x * g x
  rw [integral_finset_sum _ fun i _ => (h i).const_mul _]; /-> ⊢ ∑ i ∈ s, ∫ (a : α), c i * (f i a * g a) = ∑ i ∈ s, c i * ∫ (x : α), f i x * g x -/ simp only [integral_const_mul]
lemma ipl {ι} {s : Finset ι} {c} {f : ι → α → ℝ} (h : ∀ i, BI (f i)) (hg : BI g) :
    ip (lc s c f) g = ∑ i ∈ s, c i * ip (f i) g := ipl' fun i => (h i).mi hg.i
lemma ipr {ι} {s : Finset ι} {c} {f : ι → α → ℝ} (h : ∀ i, BI (f i)) (hg : BI g) :
    ip g (lc s c f) = ∑ i ∈ s, c i * ip g (f i) := by simp only [ipc g, ipl h hg]
lemma ipsl (hf : BI f) (hg : BI g) (hh : BI h) : ip (fun x => f x - g x) h = ip f h - ip g h := by
  simp only [ip, sub_mul]; /-> ⊢ ∫ (x : α), f x * h x - g x * h x = (∫ (x : α), f x * h x) - ∫ (x : α), g x * h x -/ exact integral_sub (hf.mi hh.i) (hg.mi hh.i)
lemma ipsr (hf : BI f) (hg : BI g) (hh : BI h) : ip h (fun x => f x - g x) = ip h f - ip h g := by
  simp only [ipc h, ipsl hf hg hh]
lemma ipexp {ι} (s : Finset ι) (z : ι → ℝ) {u v : ι → α → ℝ} (hu : ∀ i, BI (u i)) (hv : ∀ i, BI (v i)) (hf : BI f) (hg : BI g) :
    ip (fun x => f x - lc s z u x) (fun x => g x - lc s z v x) = ip f g - ∑ i ∈ s, z i * ip (u i) g - ∑ i ∈ s, z i * ip (v i) f + ∑ i ∈ s, ∑ j ∈ s, z i * ip (u i) (v j) * z j := by
  rw [ipsl hf (.lc hu) (hg.sub (.lc hv)), ipsr hg (.lc hv) hf, ipsr hg (.lc hv) (.lc hu), ipl hu hg, ipl hu (.lc hv), ipc f (lc _ _ _), ipl hv hf]
  --> ⊢ ip f g - ∑ i ∈ s, z i * ip (v i) f - (∑ i ∈ s, z i * ip (u i) g - ∑ i ∈ s, z i * ip (u i) (lc s z v)) = …
  simp only [ipr hv (hu _), mul_sum, mul_right_comm _ (ip _ _), ← mul_assoc]; /-> ⊢ ip f g - ∑ i ∈ s, z i * ip (v i) f - (∑ i ∈ s, z i * ip (u i) g - ∑ x ∈ s, ∑ x_1 ∈ s, z x * z x_1 * ip (u x) (v x_1)) = … + ∑ x ∈ s, ∑ x_1 ∈ s, z x * z x_1 * ip (u x) (v x_1) -/ ring
lemma bessel {ι} (s : Finset ι) (z : ι → ℝ) {u : ι → α → ℝ} (hu : ∀ i, BI (u i)) (hf : BI f) :
    2 * ∑ i ∈ s, z i * ip (u i) f - ∑ i ∈ s, ∑ j ∈ s, z i * ip (u i) (u j) * z j ≤ ip f f := by
  linarith [ipexp s z hu hu hf hf, ip0 fun x => f x - lc s z u x]
end
def ds (x y : Space) : ℝ := ‖x - y‖^2
lemma ds0 (x y) : 0 ≤ ds x y := sq_nonneg _
lemma dsc (x y) : ds x y = ds y x := by simp [ds, norm_sub_rev]
lemma dse (x y) : ds x y = (x 0 - y 0)^2 + (x 1 - y 1)^2 + (x 2 - y 2)^2 := by
  simp [ds, EuclideanSpace.norm_sq_eq, Fin.sum_univ_three]
lemma hke (v u) : hk v u = exp (-u/v) / (π*v*√(π*v)) := rfl
def G (v : ℝ) (A x : Space) : ℝ := hk v (ds x A)
def LG (v : ℝ) (A x : Space) : ℝ := lk v (ds x A)
section
variable {v w u : ℝ}
lemma hk0 (h : 0 < v) (u) : 0 < hk v u := by rw [hke]; positivity
lemma hkle (h : 0 < v) (hu : w ≤ u) : hk v u ≤ hk v w := by simp only [hke]; gcongr
lemma r32 (h : 0 < v) : v ^ (3/2:ℝ) = v * √v := by
  rw [show (3/2:ℝ) = 1+1/2 by norm_num, rpow_add h, rpow_one, sqrt_eq_rpow]
lemma Gint (h : 0 < v) (A) : ∫ x, G v A x = 1 := by
  simp only [G, ds]
  --> ⊢ ∫ (x : Space), hk v (‖x - A‖ ^ 2) = 1
  rw [integral_sub_right_eq_self (fun x : Space => hk v (‖x‖^2))]
  --> ⊢ ∫ (x : Space), hk v (‖x‖ ^ 2) ∂volume = 1
  have := GaussianFourier.integral_rexp_neg_mul_sq_norm (V := Space) (inv_pos.2 h)
  --> this : ∫ (v_1 : Space), rexp (-v⁻¹ * ‖v_1‖ ^ 2) = (π / v⁻¹) ^ (↑(Module.finrank ℝ Space) / 2)
  simp only [hke, integral_div, show ∀ u, -u/v = -v⁻¹*u from fun u => by ring, this]
  --> ⊢ (π / v⁻¹) ^ (↑(Module.finrank ℝ Space) / 2) / (π * v * √(π * v)) = 1
  simp only [finrank_euclideanSpace_fin, div_inv_eq_mul, Nat.cast_ofNat]
  --> ⊢ (π * v) ^ (3 / 2) / (π * v * √(π * v)) = 1
  rw [r32 (by positivity), div_self (by positivity)]
@[fun_prop] lemma Gc (v A) : Continuous (G v A) := by unfold G ds; simp only [hke]; /-> ⊢ Continuous fun x => rexp (-‖x - A‖ ^ 2 / v) / (π * v * √(π * v)) -/ fun_prop
lemma Gb (h : 0 < v) (A) : BI (G v A) :=
  ⟨(Gc v A).measurable, integrable_of_integral_eq_one (Gint h A), hk v 0, fun x => by
    --> ⊢ |G v A x| ≤ hk v 0
    rw [G, abs_of_pos (hk0 h _)]; /-> ⊢ hk v (ds x A) ≤ hk v 0 -/ exact hkle h (ds0 _ _)⟩
def mid (v w : ℝ) (A B : Space) : Space := WithLp.toLp 2 fun k => (w * A k + v * B k) / (v+w)
lemma GG (h : 0 < v) (k : 0 < w) (A B x) : G v A x * G w B x = hk (v+w) (ds A B) * G (v*w/(v+w)) (mid v w A B) x := by
  simp only [G, hke, div_mul_div_comm, ← exp_add]
  --> ⊢ rexp (-ds x A / v + -ds x B / w) / (π * v * √(π * v) * (π * w * √(π * w))) = rexp (-ds A B / (v + w) + -ds x (mid v w A B) / (v * w / (v + w))) / (π * (v + w) * √(π * (v + w)) * (π * (v * w / (v + w)) * √(π * (v * w / (v + w)))))
  congr 1
  --> ⊢ rexp (-ds x A / v + -ds x B / w) = rexp (-ds A B / (v + w) + -ds x (mid v w A B) / (v * w / (v + w)))
  · congr 1; simp only [dse, mid]; field_simp; ring
  --> ⊢ π * v * √(π * v) * (π * w * √(π * w)) = π * (v + w) * √(π * (v + w)) * …
  · have : π*v*(π*w) = π*(v+w)*(π*(v*w/(v+w))) := by field_simp
    rw [mul_mul_mul_comm, ← sqrt_mul (by positivity), this, sqrt_mul (by positivity)]; /-> ⊢ π * (v + w) * (π * (v * w / (v + w))) * (√(π * (v + w)) * √(π * (v * w / (v + w)))) = … -/ ring
lemma ipGG (h : 0 < v) (k : 0 < w) (A B) : ip (G v A) (G w B) = hk (v+w) (ds A B) := by
  simp only [ip, GG h k, integral_const_mul]; /-> ⊢ hk (v + w) (ds A B) * ∫ (a : Space), G (v * w / (v + w)) (mid v w A B) a = hk (v + w) (ds A B) -/ rw [Gint (by positivity), mul_one]
lemma hkd (h : 0 < v) (u) : HasDerivAt (fun v => hk v u) (-1/2 * lk v u) v := by
  have a := (hasDerivAt_id' v).const_mul π
  --> a : HasDerivAt (fun y => π * y) (π * 1) v
  have b := (((hasDerivAt_const v (-u)).fun_div (hasDerivAt_id' v) h.ne').exp).fun_div (a.fun_mul (a.sqrt (by positivity))) (by positivity)
  --> b : HasDerivAt (fun y => rexp (-u / y) / (π * y * √(π * y))) ((rexp (-u / v) * ((0 * v - -u * 1) / v ^ 2) * (π * v * √(π * v)) - rexp (-u / v) * (π * 1 * √(π * v) + π * v * (π * 1 / (2 * √(π * v))))) / (π * v * √(π * v)) ^ 2) v
  refine b.congr_deriv ?_
  --> ⊢ (rexp (-u / v) * ((0 * v - -u * 1) / v ^ 2) * (π * v * √(π * v)) - rexp (-u / v) * (π * 1 * √(π * v) + π * v * (π * 1 / (2 * √(π * v))))) / (π * v * √(π * v)) ^ 2 = -1 / 2 * lk v u
  have e := sq_sqrt (show 0 ≤ π*v by positivity)
  --> e : √(π * v) ^ 2 = π * v
  have p : 0 < √(π*v) := by positivity
  simp only [lk, hke]; generalize √(π*v) = s at *
  --> s : ℝ
  --> b : HasDerivAt … ((… * (π * v * s) - rexp (-u / v) * (π * 1 * s + π * v * (π * 1 / (2 * s)))) / (π * v * s) ^ 2) v
  --> e : s ^ 2 = π * v;  p : 0 < s
  --> ⊢ (… * (π * v * s) - rexp (-u / v) * (π * 1 * s + π * v * (π * 1 / (2 * s)))) / (π * v * s) ^ 2 = -1 / 2 * ((3 / v - 2 * u / v ^ 2) * (rexp (-u / v) / (π * v * s)))
  field_simp; rw [e]; /-> ⊢ (v * 0 - -u) * (π * v) * 2 - v * (π * v * 2 + v * π) = -(π * v * (v * 3 - u * 2)) -/ ring
lemma lkd (h : 0 < v) (u) : HasDerivAt (fun v => lk v u) (-1/2 * llk v u) v := by
  have a := hasDerivAt_id' v
  --> a : HasDerivAt (fun x => x) 1 v
  refine ((((hasDerivAt_const v 3).fun_div a h.ne').fun_sub ((hasDerivAt_const v (2*u)).fun_div (a.fun_pow 2) (by positivity))).fun_mul (hkd h u)).congr_deriv ?_
  --> ⊢ ((0 * v - 3 * 1) / v ^ 2 - (0 * v ^ 2 - 2 * u * (↑2 * v ^ (2 - 1) * 1)) / (v ^ 2) ^ 2) * hk v u + (3 / v - 2 * u / v ^ 2) * (-1 / 2 * lk v u) = -1 / 2 * llk v u
  simp only [lk, llk]; norm_num; field_simp; /-> ⊢ hk v u * (v * 2 * (-(3 * v) - -(2 ^ 2 * u)) + -(3 * v - 2 * u) ^ 2) = -(hk v u * (v * (v * 15 - u * 20) + u ^ 2 * 4)) -/ ring
lemma lkb (h : 0 < v) (hu : 0 ≤ u) : |lk v u| ≤ 4/v/(π*v*√(π*v)) * exp (-u/(2*v)) := by
  have : |3/v-2*u/v^2| ≤ 4/v * exp (u/(2*v)) := by
    refine le_trans ?_ (mul_le_mul_of_nonneg_left (add_one_le_exp _) (by positivity))
    --> ⊢ |3 / v - 2 * u / v ^ 2| ≤ 4 / v * (u / (2 * v) + 1)
    refine (abs_sub _ _).trans ?_
    --> ⊢ |3 / v| + |2 * u / v ^ 2| ≤ 4 / v * (u / (2 * v) + 1)
    rw [abs_of_nonneg (by positivity), abs_of_nonneg (by positivity)]; field_simp; /-> ⊢ 2 * (3 * v + 2 * u) ≤ 4 * (u + v * 2) -/ linarith
  rw [lk, abs_mul, abs_of_pos (hk0 h u)]
  --> ⊢ |3 / v - 2 * u / v ^ 2| * hk v u ≤ 4 / v / (π * v * √(π * v)) * rexp (-u / (2 * v))
  refine (mul_le_mul_of_nonneg_right this (hk0 h u).le).trans_eq ?_
  --> ⊢ 4 / v * rexp (u / (2 * v)) * hk v u = 4 / v / (π * v * √(π * v)) * rexp (-u / (2 * v))
  rw [hke, show -u/(2*v) = u/(2*v) + -u/v by ring, exp_add]; /-> ⊢ 4 / v * rexp (u / (2 * v)) * (rexp (-u / v) / (π * v * √(π * v))) = 4 / v / (π * v * √(π * v)) * (rexp (u / (2 * v)) * rexp (-u / v)) -/ ring
lemma lkb' (k : 0 < w) (h : w ≤ v) (hu : 0 ≤ u) : |lk v u| ≤ 4/w/(π*w*√(π*w)) * 1 := by
  have := k.trans_le h
  --> this : 0 < v
  refine (lkb this hu).trans ?_
  --> ⊢ 4 / v / (π * v * √(π * v)) * rexp (-u / (2 * v)) ≤ 4 / w / (π * w * √(π * w)) * 1
  gcongr; rw [exp_le_one_iff, neg_div, neg_nonpos]; /-> ⊢ 0 ≤ u / (2 * v) -/ positivity
lemma Lb (h : 0 < v) (A) : BI (LG v A) := by
  have c : Continuous (LG v A) := by unfold LG lk ds; simp only [hke]; /-> ⊢ Continuous fun x => (3 / v - 2 * ‖x - A‖ ^ 2 / v ^ 2) * (rexp (-‖x - A‖ ^ 2 / v) / (π * v * √(π * v))) -/ fun_prop
  refine ⟨c.measurable, ?_, _, fun x => lkb' h le_rfl (ds0 _ _)⟩
  --> ⊢ Integrable (LG v A) volume
  refine Integrable.mono' (Integrable.const_mul ?_ _) c.aestronglyMeasurable (ae_of_all _ fun x => lkb h (ds0 x A))
  --> ⊢ Integrable (fun x => rexp (-ds x A / (2 * v))) volume
  refine ((Gb (v := 2*v) (by positivity) A).i.mul_const (π*(2*v)*√(π*(2*v)))).congr (ae_of_all _ fun x => ?_)
  --> x : Space
  --> ⊢ (fun x => G (2 * v) A x * (π * (2 * v) * √(π * (2 * v)))) x = (fun x => rexp (-ds x A / (2 * v))) x
  exact div_mul_cancel₀ _ (show π*(2*v)*√(π*(2*v)) ≠ 0 by positivity)
lemma ipL (h : 0 < v) (A) {f} (hf : BI f) {F : ℝ → ℝ} {d} (e : ∀ t, 0 < t → ip (G t A) f = F t) (hd : HasDerivAt F (-1/2*d) v) : ip (LG v A) f = d := by
  have h2 := half_pos h
  --> h2 : 0 < v / 2
  have := (hasDerivAt_integral_of_dominated_loc_of_deriv_le (μ := volume) (F := fun t x => G t A x * f x) (F' := fun t x => -1/2 * LG t A x * f x) (x₀ := v)
    (bound := fun x => ‖(-1/2:ℝ)‖ * (4/(v/2)/(π*(v/2)*√(π*(v/2))) * 1) * ‖f x‖) (Ioi_mem_nhds (half_lt_self h))
    (.of_forall fun t => (Gc t A).aestronglyMeasurable.mul hf.i.1) ((Gb h A).mi hf.i) (((Lb h A).cm _).mi hf.i).1
    (ae_of_all _ fun x t ht => by rw [norm_mul, norm_mul]; gcongr; /-> x : Space;  t : ℝ;  ht : t ∈ Set.Ioi (v / 2)  ⊢ ‖LG t A x‖ ≤ 4 / (v / 2) / (π * (v / 2) * √(π * (v / 2))) * 1 -/ exact lkb' h2 (le_of_lt ht) (ds0 _ _))
    (hf.i.norm.const_mul _) (ae_of_all _ fun x t ht => (hkd (h2.trans ht) _).mul_const _)).2
  --> this : HasDerivAt (fun n => ∫ (a : Space), G n A a * f a) (∫ (a : Space), -1 / 2 * LG v A a * f a) v
  have := this.unique (hd.congr_of_eventuallyEq ((lt_mem_nhds h).mono e))
  --> this : ∫ (a : Space), -1 / 2 * LG v A a * f a = -1 / 2 * d
  simp only [mul_assoc, integral_const_mul] at this
  --> this : -1 / 2 * ∫ (a : Space), LG v A a * f a = -1 / 2 * d
  unfold ip; /-> ⊢ ∫ (x : Space), LG v A x * f x = d -/ linarith
lemma ipLG (h : 0 < v) (k : 0 < w) (A B) : ip (LG v A) (G w B) = lk (v+w) (ds A B) :=
  ipL h A (Gb k B) (fun t ht => ipGG ht k A B) (HasDerivAt.comp_add_const v w (hkd (add_pos h k) _))
lemma ipLL (h : 0 < v) (k : 0 < w) (A B) : ip (LG v A) (LG w B) = llk (v+w) (ds A B) :=
  ipL h A (Lb k B) (fun t ht => by rw [ipc, ipLG k ht, add_comm, dsc]) (HasDerivAt.comp_add_const v w (lkd (add_pos h k) (ds A B)))

lemma pote (h : 0 < v) (u) : pot v u = 2*π*v * ∫ t in (0:ℝ)..1, hk v (u*t^2) := by
  have : 2*π*v * ∫ t in (0:ℝ)..1, hk v (u*t^2) = 2/√(π*v) * ∫ t in (0:ℝ)..1, exp (-(u/v)*t^2) := by
    simp only [hke, intervalIntegral.integral_div, show ∀ t : ℝ, -(u*t^2)/v = -(u/v)*t^2 from fun t => by ring]
    --> ⊢ 2 * π * v * ((∫ (x : ℝ) in 0..1, rexp (-(u / v) * x ^ 2)) / (π * v * √(π * v))) = 2 / √(π * v) * ∫ (x : ℝ) in 0..1, rexp (-(u / v) * x ^ 2)
    generalize (∫ t in (0:ℝ)..1, exp (-(u/v)*t^2)) = I
    --> I : ℝ  ⊢ 2 * π * v * (I / (π * v * √(π * v))) = 2 / √(π * v) * I
    field_simp
  rw [this, pot]; split_ifs with c
  --> c : u * 1000000 < v
  --> ⊢ 2 / √(π * v) * boys 0 (u / v) = 2 / √(π * v) * ∫ (t : ℝ) in 0..1, rexp (-(u / v) * t ^ 2)
  · simp [boys]
  --> c : ¬u * 1000000 < v  ⊢ erf √(u / v) / √u = 2 / √(π * v) * ∫ (t : ℝ) in 0..1, rexp (-(u / v) * t ^ 2)
  have hu : 0 < u := by linarith
  have e := intervalIntegral.integral_comp_mul_left (a := 0) (b := 1) (fun t => exp (-t^2)) (c := √(u/v)) (by positivity)
  --> e : ∫ (x : ℝ) in 0..1, rexp (-(√(u / v) * x) ^ 2) = (√(u / v))⁻¹ • ∫ (x : ℝ) in √(u / v) * 0..√(u / v) * 1, rexp (-x ^ 2)
  simp only [mul_pow, sq_sqrt (div_pos hu h).le, mul_zero, mul_one, smul_eq_mul] at e
  --> e : ∫ (x : ℝ) in 0..1, rexp (-(u / v * x ^ 2)) = (√(u / v))⁻¹ * ∫ (x : ℝ) in 0..√(u / v), rexp (-x ^ 2)
  simp only [neg_mul, e, Numerics.erf]
  generalize (∫ t in (0:ℝ)..√(u/v), exp (-t^2)) = I
  --> I : ℝ  ⊢ 2 / √π * I / √u = 2 / √(π * v) * ((√(u / v))⁻¹ * I)
  rw [sqrt_div hu.le, sqrt_mul pi_pos.le]; /-> ⊢ 2 / √π * I / √u = 2 / (√π * √v) * ((√u / √v)⁻¹ * I) -/ field_simp
lemma inve (h : 0 < v) (hu : 0 < u) : 1/√u = 2*π*v * ∫ t in Set.Ioi 0, hk v (u*t^2) := by
  simp only [hke, integral_div, show ∀ t : ℝ, -(u*t^2)/v = -(u/v)*t^2 from fun t => by ring, integral_gaussian_Ioi]
  --> ⊢ 1 / √u = 2 * π * v * (√(π / (u / v)) / 2 / (π * v * √(π * v)))
  rw [div_div_eq_mul_div, sqrt_div' _ hu.le]; /-> ⊢ 1 / √u = 2 * π * v * (√(π * v) / √u / 2 / (π * v * √(π * v))) -/ field_simp
lemma hkI (h : 0 < v) (hu : 0 < u) : Integrable fun t => hk v (u*t^2) := by
  simp only [hke, show ∀ t : ℝ, -(u*t^2)/v = -(u/v)*t^2 from fun t => by ring]
  --> ⊢ Integrable (fun t => rexp (-(u / v) * t ^ 2) / (π * v * √(π * v))) volume
  exact (integrable_exp_neg_mul_sq (div_pos hu h)).div_const _
lemma invsub (h : 0 < v) (hu : 0 < u) : 1/√u - pot v u = 2*π*v * ∫ t in Set.Ioi 1, hk v (u*t^2) := by
  rw [inve h hu, pote h, ← intervalIntegral.integral_interval_add_Ioi (a := 0) (b := 1) (hkI h hu).integrableOn (hkI h hu).integrableOn]; /-> ⊢ 2 * π * v * ((∫ (x : ℝ) in 0..1, hk v (u * x ^ 2)) + ∫ (x : ℝ) in Set.Ioi 1, hk v (u * x ^ 2) ∂volume) - 2 * π * v * ∫ (t : ℝ) in 0..1, hk v (u * t ^ 2) = … -/ ring
lemma subst2 (h : 0 < v) (u) {S : Set ℝ} (m : MeasurableSet S) (p : ∀ t ∈ S, 0 < t) :
    ∫ s in (fun t => v/t^2) '' S, hk s u = 2*v * ∫ t in S, hk v (u*t^2) := by
  rw [integral_image_eq_integral_abs_deriv_smul m (f' := fun t => -(2*v/t^3)), ← integral_const_mul]
  --> ⊢ ∫ (x : ℝ) in S, |(-(2 * v / x ^ 3))| • hk (v / x ^ 2) u = ∫ (a : ℝ) in S, 2 * v * hk v (u * a ^ 2)
  · refine setIntegral_congr_fun m fun t ht => ?_
    --> t : ℝ;  ht : t ∈ S  ⊢ |(-(2 * v / t ^ 3))| • hk (v / t ^ 2) u = 2 * v * hk v (u * t ^ 2)
    have := p t ht
    --> this : 0 < t
    simp only [hke, abs_neg, smul_eq_mul]
    --> ⊢ |2 * v / t ^ 3| * (rexp (-u / (v / t ^ 2)) / (π * (v / t ^ 2) * √(π * (v / t ^ 2)))) = 2 * v * (rexp (-(u * t ^ 2) / v) / (π * v * √(π * v)))
    rw [abs_of_pos (by positivity), ← mul_div_assoc π, sqrt_div' _ (sq_nonneg t), sqrt_sq this.le]; /-> ⊢ 2 * v / t ^ 3 * (rexp (-u / (v / t ^ 2)) / (π * v / t ^ 2 * (√(π * v) / t))) = … -/ field_simp
  --> ⊢ ∀ x ∈ S, HasDerivWithinAt (fun t => v / t ^ 2) (-(2 * v / x ^ 3)) S x
  · intro t ht; have := p t ht
    --> t : ℝ;  ht : t ∈ S;  this : 0 < t  ⊢ HasDerivWithinAt (fun t => v / t ^ 2) (-(2 * v / t ^ 3)) S t
    refine (((hasDerivAt_const t v).fun_div (hasDerivAt_pow 2 t) (by positivity)).congr_deriv ?_).hasDerivWithinAt
    --> ⊢ (0 * t ^ 2 - v * (↑2 * t ^ (2 - 1))) / (t ^ 2) ^ 2 = -(2 * v / t ^ 3)
    norm_num; /-> ⊢ -(v * (2 * t)) / (t ^ 2) ^ 2 = -(2 * v / t ^ 3) -/ field_simp
  --> ⊢ Set.InjOn (fun t => v / t ^ 2) S
  · intro a ha b hb e; have := p a ha; have := p b hb
    --> a : ℝ;  ha : a ∈ S;  b : ℝ;  hb : b ∈ S;  e : (fun t => v / t ^ 2) a = (fun t => v / t ^ 2) b
    --> this✝ : 0 < a;  this : 0 < b  ⊢ a = b
    simp only at e; field_simp at e; /-> e : b ^ 2 = a ^ 2 -/ nlinarith
lemma poth (h : 0 < v) (u) : pot v u = π * ∫ s in Set.Ioi 0, hk (v+s) u := by
  have a := subst2 h u (S := Set.Ioo 0 1) measurableSet_Ioo fun t h => h.1
  --> a : ∫ (s : ℝ) in (fun t => v / t ^ 2) '' Set.Ioo 0 1, hk s u = 2 * v * ∫ (t : ℝ) in Set.Ioo 0 1, hk v (u * t ^ 2)
  have b : (fun t => v/t^2) '' Set.Ioo 0 1 = (fun s => v+s) '' Set.Ioi 0 := by
    rw [Set.image_const_add_Ioi, add_zero]
    --> ⊢ (fun t => v / t ^ 2) '' Set.Ioo 0 1 = Set.Ioi v
    ext s; constructor
    --> s : ℝ  ⊢ s ∈ (fun t => v / t ^ 2) '' Set.Ioo 0 1 → s ∈ Set.Ioi v
    · rintro ⟨t, ⟨a, b⟩, rfl⟩
      --> t : ℝ;  a : 0 < t;  b : t < 1  ⊢ (fun t => v / t ^ 2) t ∈ Set.Ioi v
      exact (lt_div_iff₀ (by positivity)).2 (mul_lt_of_lt_one_right h (by nlinarith))
    --> s : ℝ  ⊢ s ∈ Set.Ioi v → s ∈ (fun t => v / t ^ 2) '' Set.Ioo 0 1
    · intro k; have p := h.trans k
      --> k : s ∈ Set.Ioi v;  p : 0 < s
      refine ⟨√(v/s), ⟨by positivity, ?_⟩, ?_⟩
      --> ⊢ √(v / s) < 1
      · rw [sqrt_lt' one_pos, one_pow, div_lt_one p]; /-> ⊢ v < s -/ exact k
      --> ⊢ (fun t => v / t ^ 2) √(v / s) = s
      · simp only; rw [sq_sqrt (by positivity)]; /-> ⊢ v / (v / s) = s -/ field_simp
  rw [b, (measurePreserving_add_left volume v).setIntegral_image_emb (measurableEmbedding_addLeft v)] at a
  --> a : ∫ (x : ℝ) in Set.Ioi 0, hk (v + x) u = 2 * v * ∫ (t : ℝ) in Set.Ioo 0 1, hk v (u * t ^ 2)
  rw [a, pote h, intervalIntegral.integral_of_le zero_le_one, integral_Ioc_eq_integral_Ioo]; /-> ⊢ 2 * π * v * ∫ (t : ℝ) in Set.Ioo 0 1, hk v (u * t ^ 2) ∂volume = π * (2 * v * ∫ (t : ℝ) in Set.Ioo 0 1, hk v (u * t ^ 2)) -/ ring
lemma invh (hu : 0 < u) : 1/√u = π * ∫ s in Set.Ioi 0, hk s u := by
  have a := subst2 one_pos u (S := Set.Ioi 0) measurableSet_Ioi fun t h => h
  --> a : ∫ (s : ℝ) in (fun t => 1 / t ^ 2) '' Set.Ioi 0, hk s u = 2 * 1 * ∫ (t : ℝ) in Set.Ioi 0, hk 1 (u * t ^ 2)
  have b : (fun t : ℝ => 1/t^2) '' Set.Ioi 0 = Set.Ioi 0 := by
    ext s; simp only [Set.mem_image, Set.mem_Ioi]; constructor
    --> s : ℝ  ⊢ (∃ x, 0 < x ∧ 1 / x ^ 2 = s) → 0 < s
    · rintro ⟨t, a, rfl⟩; /-> t : ℝ;  a : 0 < t  ⊢ 0 < 1 / t ^ 2 -/ positivity
    --> s : ℝ  ⊢ 0 < s → ∃ x, 0 < x ∧ 1 / x ^ 2 = s
    · intro k; /-> k : 0 < s -/ exact ⟨√(1/s), by positivity, by rw [sq_sqrt (by positivity)]; /-> ⊢ 1 / (1 / s) = s -/ simp⟩
  rw [b] at a; rw [a, inve one_pos hu]; /-> a : ∫ (s : ℝ) in Set.Ioi 0, hk s u = 2 * 1 * ∫ (t : ℝ) in Set.Ioi 0, hk 1 (u * t ^ 2)  ⊢ 2 * π * 1 * ∫ (t : ℝ) in Set.Ioi 0, hk 1 (u * t ^ 2) = π * (2 * 1 * ∫ (t : ℝ) in Set.Ioi 0, hk 1 (u * t ^ 2)) -/ ring
@[fun_prop] lemma hkc (v) : Continuous (hk v) := by unfold hk; fun_prop
lemma pot0 (h : 0 < v) (u) : 0 < pot v u := by
  rw [pote h]
  --> ⊢ 0 < 2 * π * v * ∫ (t : ℝ) in 0..1, hk v (u * t ^ 2)
  exact mul_pos (by positivity) (intervalIntegral.intervalIntegral_pos_of_pos (Continuous.intervalIntegrable (by fun_prop) _ _) (fun t => hk0 h _) one_pos)
lemma potle (h : 0 < v) (k : w ≤ u) : pot v u ≤ pot v w := by
  simp only [pote h]
  --> ⊢ 2 * π * v * ∫ (t : ℝ) in 0..1, hk v (u * t ^ 2) ≤ 2 * π * v * ∫ (t : ℝ) in 0..1, hk v (w * t ^ 2)
  exact mul_le_mul_of_nonneg_left (intervalIntegral.integral_mono zero_le_one (Continuous.intervalIntegrable (by fun_prop) _ _) (Continuous.intervalIntegrable (by fun_prop) _ _) fun t => hkle h (by gcongr)) (by positivity)
lemma Gheat (h : 0 < v) (k : 0 ≤ w) (A B) : ∫ x, G v A x * (π * ∫ s in Set.Ioi 0, hk (w+s) (ds x B)) = pot (v+w) (ds A B) := by
  have p : 0 < v+w := by linarith
  have e : ∀ s ∈ Set.Ioi (0:ℝ), ∫ x, G v A x * hk (w+s) (ds x B) = hk (v+w+s) (ds A B) := fun s hs => by
    --> s : ℝ;  hs : s ∈ Set.Ioi 0  ⊢ ∫ (x : Space), G v A x * hk (w + s) (ds x B) = hk (v + w + s) (ds A B)
    rw [add_assoc]; /-> ⊢ ∫ (x : Space), G v A x * hk (w + s) (ds x B) = hk (v + (w + s)) (ds A B) -/ exact ipGG h (add_pos_of_nonneg_of_pos k hs) A B
  simp only [mul_left_comm _ π]
  --> ⊢ ∫ (x : Space), π * (G v A x * ∫ (s : ℝ) in Set.Ioi 0, hk (w + s) (ds x B)) = pot (v + w) (ds A B)
  rw [integral_const_mul, poth p, ← setIntegral_congr_fun measurableSet_Ioi e]
  --> ⊢ π * ∫ (a : Space), G v A a * ∫ (s : ℝ) in Set.Ioi 0, hk (w + s) (ds a B) = π * ∫ (x : ℝ) in Set.Ioi 0, ∫ (x_1 : Space), G v A x_1 * hk (w + x) (ds x_1 B) ∂volume
  congr 1; simp only [← integral_const_mul]; symm
  --> ⊢ … = ∫ (a : Space), ∫ (a_1 : ℝ) in Set.Ioi 0, G v A a * hk (w + a_1) (ds a B)
  apply integral_integral_swap
  --> ⊢ Integrable (Function.uncurry fun x y => G v A y * hk (w + x) (ds y B)) ((volume.restrict (Set.Ioi 0)).prod volume)
  rw [integrable_prod_iff (by apply Measurable.aestronglyMeasurable; simp only [Function.uncurry_def, G, hke, ds]; /-> ⊢ Measurable fun p => rexp (-‖p.2 - A‖ ^ 2 / v) / (π * v * √(π * v)) * (rexp (-‖p.2 - B‖ ^ 2 / (w + p.1)) / (π * (w + p.1) * √(π * (w + p.1)))) -/ fun_prop)]
  --> ⊢ (∀ᵐ (x : ℝ) ∂volume.restrict (Set.Ioi 0), Integrable (fun y => Function.uncurry (fun x y => G v A y * hk (w + x) (ds y B)) (x, y)) volume) ∧ Integrable (fun x => ∫ (y : Space), ‖Function.uncurry (fun x y => G v A y * hk (w + x) (ds y B)) (x, y)‖) (volume.restrict (Set.Ioi 0))
  constructor
  --> ⊢ ∀ᵐ (x : ℝ) ∂volume.restrict (Set.Ioi 0), …
  · filter_upwards [ae_restrict_mem measurableSet_Ioi] with s hs
    --> s : ℝ;  hs : s ∈ Set.Ioi 0
    --> ⊢ Integrable (fun y => Function.uncurry (fun x y => G v A y * hk (w + x) (ds y B)) (s, y)) volume
    exact (Gb h A).mi (Gb (add_pos_of_nonneg_of_pos k hs) B).i
  --> ⊢ Integrable (fun x => ∫ (y : Space), ‖Function.uncurry (fun x y => G v A y * hk (w + x) (ds y B)) (x, y)‖) (volume.restrict (Set.Ioi 0))
  · have : IntegrableOn (fun s => hk (v+w+s) (ds A B)) (Set.Ioi 0) := Integrable.of_integral_ne_zero fun z => by
      --> z : ∫ (a : ℝ) in Set.Ioi 0, hk (v + w + a) (ds A B) = 0  ⊢ False
      have := pot0 p (ds A B); rw [poth p, z] at this; /-> this : 0 < π * 0 -/ simp at this
    refine this.congr_fun (fun s hs => ?_) measurableSet_Ioi
    --> s : ℝ;  hs : s ∈ Set.Ioi 0
    --> ⊢ (fun s => hk (v + w + s) (ds A B)) s = ∫ (y : Space), ‖Function.uncurry … (s, y)‖
    simp only [← e s hs]; congr 1; ext x
    --> x : Space
    --> ⊢ G v A x * hk (w + s) (ds x B) = ‖Function.uncurry (fun x y => G v A y * hk (w + x) (ds y B)) (s, x)‖
    exact (abs_of_pos (mul_pos (hk0 h _) (hk0 (add_pos_of_nonneg_of_pos k hs) _))).symm
lemma Gpot (h : 0 < v) (k : 0 < w) (A B) : ∫ x, G v A x * pot w (ds x B) = pot (v+w) (ds A B) := by
  simp only [poth k]; /-> ⊢ ∫ (x : Space), G v A x * (π * ∫ (s : ℝ) in Set.Ioi 0, hk (w + s) (ds x B)) = pot (v + w) (ds A B) -/ exact Gheat h k.le A B
lemma Ginv (h : 0 < v) (A B) : ∫ x, G v A x * (1/‖x - B‖) = pot v (ds A B) := by
  have := Gheat h le_rfl A B
  --> this : ∫ (x : Space), G v A x * (π * ∫ (s : ℝ) in Set.Ioi 0, hk (0 + s) (ds x B)) = pot (v + 0) (ds A B)
  simp only [add_zero, zero_add] at this
  --> this : ∫ (x : Space), G v A x * (π * ∫ (s : ℝ) in Set.Ioi 0, hk s (ds x B)) = pot v (ds A B)
  rw [← this]; apply integral_congr_ae
  --> ⊢ (fun a => G v A a * (1 / ‖a - B‖)) =ᵐ[volume] fun a => G v A a * (π * ∫ (s : ℝ) in Set.Ioi 0, hk s (ds a B))
  filter_upwards [Measure.ae_ne volume B] with x hx
  --> x : Space;  hx : x ≠ B
  --> ⊢ G v A x * (1 / ‖x - B‖) = G v A x * (π * ∫ (s : ℝ) in Set.Ioi 0, hk s (ds x B))
  rw [← invh (u := ds x B) (pow_pos (norm_pos_iff.2 (sub_ne_zero.2 hx)) 2), ds, sqrt_sq (norm_nonneg _)]
lemma GpotI (h : 0 < v) (k : 0 < w) (A B) : Integrable fun x => G v A x * pot w (ds x B) :=
  .of_integral_ne_zero (by rw [Gpot h k]; /-> ⊢ pot (v + w) (ds A B) ≠ 0 -/ exact (pot0 (add_pos h k) _).ne')
lemma GinvI (h : 0 < v) (A B) : Integrable fun x => G v A x * (1/‖x - B‖) :=
  .of_integral_ne_zero (by rw [Ginv h]; /-> ⊢ pot v (ds A B) ≠ 0 -/ exact (pot0 h _).ne')
lemma invle (h : 0 < v) (hu : 0 < u) : 1/√u ≤ pot v u + 2*√v/u := by
  have a : ∫ t in Set.Ioi 1, hk v (u*t^2) ≤ ∫ t in Set.Ioi (1:ℝ), (1/(u*π*√v)) * t^(-2:ℝ) := by
    refine setIntegral_mono_on (hkI h hu).integrableOn ((integrableOn_Ioi_rpow_of_lt (by norm_num) one_pos).const_mul _) measurableSet_Ioi fun t ht => ?_
    --> t : ℝ;  ht : t ∈ Set.Ioi 1  ⊢ hk v (u * t ^ 2) ≤ 1 / (u * π * √v) * t ^ (-2)
    have t0 : 0 < t := one_pos.trans ht
    rw [hke, neg_div, exp_neg, rpow_neg t0.le, rpow_two]
    --> ⊢ (rexp (u * t ^ 2 / v))⁻¹ / (π * v * √(π * v)) ≤ 1 / (u * π * √v) * (t ^ 2)⁻¹
    calc _ ≤ (u*t^2/v)⁻¹/(π*v*√v) := by
          gcongr
          --> ⊢ u * t ^ 2 / v ≤ rexp (u * t ^ 2 / v)
          · linarith [add_one_le_exp (u*t^2/v)]
          --> ⊢ v ≤ π * v
          · nlinarith [pi_gt_three]
      _ = _ := by field_simp
  rw [integral_const_mul, integral_Ioi_rpow_of_lt (by norm_num) one_pos] at a
  --> a : ∫ (t : ℝ) in Set.Ioi 1, hk v (u * t ^ 2) ≤ 1 / (u * π * √v) * (-1 ^ (-2 + 1) / (-2 + 1))
  rw [← sub_le_iff_le_add', invsub h hu]
  --> ⊢ 2 * π * v * ∫ (t : ℝ) in Set.Ioi 1, hk v (u * t ^ 2) ≤ 2 * √v / u
  refine (mul_le_mul_of_nonneg_left a (by positivity)).trans_eq ?_
  --> ⊢ 2 * π * v * (1 / (u * π * √v) * (-1 ^ (-2 + 1) / (-2 + 1))) = 2 * √v / u
  norm_num; field_simp; /-> ⊢ v = √v ^ 2 -/ rw [sq_sqrt h.le]
lemma hkcv (h : 0 < v) : ConvexOn ℝ Set.univ (hk v) := by
  refine ⟨convex_univ, fun x _ y _ a b ha hb e => ?_⟩
  --> x : ℝ;  x✝¹ : x ∈ Set.univ;  y : ℝ;  x✝ : y ∈ Set.univ;  a b : ℝ;  ha : 0 ≤ a;  hb : 0 ≤ b
  --> e : a + b = 1  ⊢ hk v (a • x + b • y) ≤ a • hk v x + b • hk v y
  have := convexOn_exp.2 (Set.mem_univ (-x/v)) (Set.mem_univ (-y/v)) ha hb e
  --> this : rexp (a • (-x / v) + b • (-y / v)) ≤ a • rexp (-x / v) + b • rexp (-y / v)
  simp only [smul_eq_mul, hke, ← mul_div_assoc, ← add_div, mul_neg, neg_add] at *
  --> this : rexp ((-(a * x) + -(b * y)) / v) ≤ a * rexp (-x / v) + b * rexp (-y / v)
  --> ⊢ rexp ((-(a * x) + -(b * y)) / v) / (π * v * √(π * v)) ≤ (a * rexp (-x / v) + b * rexp (-y / v)) / (π * v * √(π * v))
  gcongr
lemma potcv (h : 0 < v) : ConvexOn ℝ Set.univ (pot v) := by
  refine ⟨convex_univ, fun x _ y _ a b ha hb e => ?_⟩
  --> x : ℝ;  x✝¹ : x ∈ Set.univ;  y : ℝ;  x✝ : y ∈ Set.univ;  a b : ℝ;  ha : 0 ≤ a;  hb : 0 ≤ b
  --> e : a + b = 1  ⊢ pot v (a • x + b • y) ≤ a • pot v x + b • pot v y
  simp only [smul_eq_mul, pote h, mul_left_comm a, mul_left_comm b, ← mul_add]
  --> ⊢ 2 * π * v * ∫ (t : ℝ) in 0..1, hk v ((a * x + b * y) * t ^ 2) ≤ 2 * π * v * ((a * ∫ (t : ℝ) in 0..1, hk v (x * t ^ 2)) + b * ∫ (t : ℝ) in 0..1, hk v (y * t ^ 2))
  refine mul_le_mul_of_nonneg_left ?_ (by positivity)
  --> ⊢ ∫ (t : ℝ) in 0..1, hk v ((a * x + b * y) * t ^ 2) ≤ (a * ∫ (t : ℝ) in 0..1, hk v (x * t ^ 2)) + b * ∫ (t : ℝ) in 0..1, hk v (y * t ^ 2)
  simp only [← intervalIntegral.integral_const_mul]
  --> ⊢ … ≤ (∫ (x_1 : ℝ) in 0..1, a * hk v (x * x_1 ^ 2)) + ∫ (x : ℝ) in 0..1, b * hk v (y * x ^ 2)
  rw [← intervalIntegral.integral_add]
  --> ⊢ … ≤ ∫ (x_1 : ℝ) in 0..1, a * hk v (x * x_1 ^ 2) + b * hk v (y * x_1 ^ 2)
  refine intervalIntegral.integral_mono zero_le_one ?_ ?_ fun t => by
    --> t : ℝ  ⊢ hk v ((a * x + b * y) * t ^ 2) ≤ a * hk v (x * t ^ 2) + b * hk v (y * t ^ 2)
    simpa [add_mul, mul_assoc] using (hkcv h).2 (Set.mem_univ (x*t^2)) (Set.mem_univ (y*t^2)) ha hb e
  --> ⊢ IntervalIntegrable (fun t => hk v ((a * x + b * y) * t ^ 2)) volume 0 1
  all_goals exact Continuous.intervalIntegrable (by fun_prop) _ _
end
section
variable {E : Type*} [NormedAddCommGroup E] [NormedSpace ℝ E]
def D (v : E) (f : E → ℝ) (x : E) : ℝ := fderiv ℝ f x v
abbrev Sm (f : E → ℝ) := ContDiff ℝ (⊤:ℕ∞) f
lemma smd {f : E → ℝ} (h : Sm f) (x) : DifferentiableAt ℝ f x := h.differentiable (by simp) x
lemma smD {f : E → ℝ} (h : Sm f) (v) : Sm (D v f) := (h.fderiv_right (by simp)).clm_apply contDiff_const
structure CC (f : E → ℝ) : Prop where
  s : Sm f
  c : HasCompactSupport f
lemma CC.D {f : E → ℝ} (h : CC f) (v) : CC (D v f) := ⟨smD h.s v, h.c.fderiv_apply ℝ v⟩
lemma Dmul {f g : E → ℝ} (h : Sm f) (k : Sm g) (v x) : D v (fun x => f x * g x) x = f x * D v g x + g x * D v f x := by
  simp [D, fderiv_fun_mul (smd h x) (smd k x)]
lemma Dsub {f g : E → ℝ} (h : Sm f) (k : Sm g) (v) : D v (fun x => f x - g x) = fun x => D v f x - D v g x := by
  ext x; simp [D, fderiv_fun_sub (smd h x) (smd k x)]
lemma Dlc {ι} {s : Finset ι} {c} {f : ι → E → ℝ} (h : ∀ i, Sm (f i)) (v) : D v (lc s c f) = lc s c fun i => D v (f i) := …  -- left out, as it's much like another proof
variable [MeasureSpace E]
structure HH {κ : Type} (e : κ → E) (f : E → ℝ) : Prop where
  s : Sm f
  b : BI f
  d : ∀ k, BI (D (e k) f)
lemma HH.lc {κ} {e : κ → E} {ι} {s : Finset ι} {c} {f : ι → E → ℝ} (h : ∀ i, HH e (f i)) : HH e (lc s c f) :=
  ⟨ContDiff.sum fun i _ => contDiff_const.mul (h i).s, .lc fun i => (h i).b, fun k => by
    --> ⊢ BI (D (e k) (_root_.lc s c f))
    rw [Dlc fun i => (h i).s]; /-> ⊢ BI (_root_.lc s c fun i => D (e k) (f i)) -/ exact .lc fun i => (h i).d k⟩
lemma HH.sub {κ} {e : κ → E} {f g} (h : HH e f) (k : HH e g) : HH e fun x => f x - g x :=
  ⟨h.s.sub k.s, h.b.sub k.b, fun i => by rw [Dsub h.s k.s]; /-> ⊢ BI fun x => D (e i) f x - D (e i) g x -/ exact (h.d i).sub (k.d i)⟩
variable [BorelSpace E]
lemma CC.b [IsFiniteMeasureOnCompacts (volume : Measure E)] {f : E → ℝ} (h : CC f) : BI f :=
  ⟨h.s.continuous.measurable, h.s.continuous.integrable_of_hasCompactSupport h.c, h.s.continuous.bounded_above_of_compact_support h.c⟩
def cut (χ f : E → ℝ) (n : ℕ) (x : E) : ℝ := χ ((1/(n+1):ℝ) • x) * f x
lemma cutC {χ f : E → ℝ} (h : CC χ) (k : Sm f) (n) : CC (cut χ f n) :=
  ⟨(h.s.comp (contDiff_const_smul _)).mul k, (h.c.comp_smul (by positivity : (1/(n+1):ℝ) ≠ 0)).mul_right⟩
open Filter Topology in
lemma cutT {χ f : E → ℝ} (h : CC χ) (h1 : χ 0 = 1) (k : Sm f) {W : E → ℝ} (i : Integrable fun x => W x * f x^2) :
    Tendsto (fun n => ∫ x, W x * cut χ f n x^2) atTop (𝓝 (∫ x, W x * f x^2)) := by
  obtain ⟨C, hC⟩ := h.s.continuous.bounded_above_of_compact_support h.c
  --> C : ℝ;  hC : ∀ (x : E), ‖χ x‖ ≤ C
  have c := h.s.continuous
  --> c : Continuous[PseudoMetricSpace.toUniformSpace.toTopologicalSpace, _] χ
  simp only [cut, mul_pow, mul_left_comm (W _)]
  --> ⊢ Tendsto (fun n => ∫ (x : E), χ ((1 / (↑n + 1)) • x) ^ 2 * (W x * f x ^ 2)) atTop (𝓝 (∫ (x : E), W x * f x ^ 2))
  refine tendsto_integral_of_dominated_convergence (fun x => C^2 * ‖W x * f x^2‖) (fun n => (Continuous.aestronglyMeasurable (by fun_prop)).mul i.1) (i.norm.const_mul _) (fun n => ae_of_all _ fun x => ?_) (ae_of_all _ fun x => ?_)
  --> n : ℕ;  x : E  ⊢ ‖χ ((1 / (↑n + 1)) • x) ^ 2 * (W x * f x ^ 2)‖ ≤ C ^ 2 * ‖W x * f x ^ 2‖
  · rw [norm_mul, norm_pow]; gcongr; /-> ⊢ ‖χ ((1 / (↑n + 1)) • x)‖ ≤ C -/ exact hC _
  --> x : E  ⊢ Tendsto (fun n => χ ((1 / (↑n + 1)) • x) ^ 2 * (W x * f x ^ 2)) atTop (𝓝 (W x * f x ^ 2))
  · have : Continuous fun t : ℝ => χ (t • x)^2 * (W x * f x^2) := by fun_prop
    exact (this.tendsto' 0 _ (by simp [h1])).comp tendsto_one_div_add_atTop_nhds_zero_nat
open Filter Topology in
lemma cutD {χ f : E → ℝ} (h : CC χ) (h1 : χ 0 = 1) (k : Sm f) (b : BI f) {v} (d : BI (D v f)) {W : E → ℝ} (m : Continuous W) (hb : ∃ C, ∀ x, |W x| ≤ C) :
    Tendsto (fun n => ∫ x, W x * D v (cut χ f n) x^2) atTop (𝓝 (∫ x, W x * D v f x^2)) := by
  obtain ⟨C, hC⟩ := h.s.continuous.bounded_above_of_compact_support h.c
  --> C : ℝ;  hC : ∀ (x : E), ‖χ x‖ ≤ C
  obtain ⟨B, hB⟩ := (h.D v).s.continuous.bounded_above_of_compact_support (h.D v).c
  --> B : ℝ;  hB : ∀ (x : E), ‖D v χ x‖ ≤ B
  obtain ⟨M, hM⟩ := hb
  --> M : ℝ;  hM : ∀ (x : E), |W x| ≤ M
  have M0 := (abs_nonneg _).trans (hM 0)
  --> M0 : 0 ≤ M
  have c := h.s.continuous
  --> c : Continuous[PseudoMetricSpace.toUniformSpace.toTopologicalSpace, _] χ
  have c' := (h.D v).s.continuous
  --> c' : Continuous[PseudoMetricSpace.toUniformSpace.toTopologicalSpace, _] (D v χ)
  have e (t : ℝ) (x) : D v (fun x => χ (t • x) * f x) x = χ (t • x) * D v f x + (t * D v χ (t • x)) * f x := by
    rw [Dmul (f := fun x => χ (t • x)) (h.s.comp (contDiff_const_smul _)) k]; /-> ⊢ χ (t • x) * D v f x + f x * D v (fun x => χ (t • x)) x = χ (t • x) * D v f x + t * D v χ (t • x) * f x -/ simp [D, fderiv_comp_smul, mul_comm]
  have ab {g : E → ℝ} (h : BI g) : BI fun x => ‖g x‖ := ⟨h.m.norm, h.i.norm, by simpa using h.b⟩
  have q := ((ab d).cm C).add ((ab b).cm (1*B))
  --> q : BI fun x => C * ‖D v f x‖ + 1 * B * ‖f x‖
  refine tendsto_integral_of_dominated_convergence _ (fun n => (m.mul (((cutC h k n).D v).s.continuous.pow 2)).aestronglyMeasurable) ((q.mi q.i).const_mul M) (fun n => ae_of_all _ fun x => ?_) (ae_of_all _ fun x => ?_)
  --> n : ℕ;  x : E
  --> ⊢ ‖W x * D v (cut χ f n) x ^ 2‖ ≤ M * ((C * ‖D v f x‖ + 1 * B * ‖f x‖) * (C * ‖D v f x‖ + 1 * B * ‖f x‖))
  · unfold cut; rw [e, norm_mul, norm_pow, ← sq]; gcongr
    --> ⊢ ‖W x‖ ≤ M
    · exact hM x
    --> ⊢ ‖χ ((1 / (↑n + 1)) • x) * D v f x + 1 / (↑n + 1) * D v χ ((1 / (↑n + 1)) • x) * f x‖ ≤ C * ‖D v f x‖ + 1 * B * ‖f x‖
    refine (norm_add_le _ _).trans ?_
    --> ⊢ ‖χ ((1 / (↑n + 1)) • x) * D v f x‖ + ‖…‖ ≤ C * ‖D v f x‖ + 1 * B * ‖f x‖
    simp only [norm_mul]; gcongr
    --> ⊢ ‖χ ((1 / (↑n + 1)) • x)‖ ≤ C
    · exact hC _
    --> ⊢ ‖1 / (↑n + 1)‖ ≤ 1
    · rw [norm_of_nonneg (by positivity), div_le_one (by positivity)]; /-> ⊢ 1 ≤ ↑n + 1 -/ simp
    --> ⊢ ‖D v χ ((1 / (↑n + 1)) • x)‖ ≤ B
    · exact hB _
  --> x : E  ⊢ Tendsto (fun n => W x * D v (cut χ f n) x ^ 2) atTop (𝓝 (W x * D v f x ^ 2))
  · unfold cut; simp only [e]
    --> ⊢ Tendsto (fun n => W x * (χ ((1 / (↑n + 1)) • x) * D v f x + 1 / (↑n + 1) * D v χ ((1 / (↑n + 1)) • x) * f x) ^ 2) atTop (𝓝 (W x * D v f x ^ 2))
    have : Continuous fun t : ℝ => W x * (χ (t • x) * D v f x + (t * D v χ (t • x)) * f x)^2 := by fun_prop
    exact (this.tendsto' 0 _ (by simp [h1])).comp tendsto_one_div_add_atTop_nhds_zero_nat
end
def ee (k : Fin 3) : Space := EuclideanSpace.single k 1
def TT (f g : Space → ℝ) : ℝ := (∑ k, ip (D (ee k) f) (D (ee k) g)) / 2
lemma bump : ∃ χ : Space → ℝ, CC χ ∧ χ 0 = 1 := by
  let b : ContDiffBump (0:Space) := ⟨1, 2, one_pos, one_lt_two⟩
  exact ⟨b, ⟨b.contDiff, b.hasCompactSupport⟩, b.one_of_mem_closedBall (by simp [b])⟩
lemma CC.h {f : Space → ℝ} (h : CC f) : HH ee f := ⟨h.s, h.b, fun _ => (h.D _).b⟩
section
open scoped FourierTransform ComplexConjugate
open Filter Topology
variable {f : Space → ℝ} {v w : ℝ}
def sch (h : CC f) : SchwartzMap Space ℂ :=
  (h.c.comp_left Complex.ofReal_zero).toSchwartzMap (Complex.ofRealCLM.contDiff.comp h.s)
def ft (h : CC f) : SchwartzMap Space ℂ := 𝓕 (sch h)
def ch (k x : Space) : ℂ := Complex.exp ((2*π*inner ℝ k x : ℝ) * Complex.I)
@[simp] lemma chn (k x) : ‖ch k x‖ = 1 := Complex.norm_exp_ofReal_mul_I _
lemma chs (k l x) : ch (k-l) x = ch k x * conj (ch l x) := by
  simp only [ch, ← Complex.exp_conj, ← Complex.exp_add, map_mul, Complex.conj_ofReal, Complex.conj_I, inner_sub_left]; congr 1; push_cast; /-> ⊢ 2 * ↑π * (↑(inner ℝ k x) - ↑(inner ℝ l x)) * Complex.I = 2 * ↑π * ↑(inner ℝ k x) * Complex.I + 2 * ↑π * ↑(inner ℝ l x) * -Complex.I -/ ring
lemma chc (k x) : ch k x = ch x k := by simp only [ch, real_inner_comm]
lemma finv (h : CC f) (x) : (f x : ℂ) = ∫ k, ft h k * ch k x := by
  have : (𝓕⁻ (ft h) : SchwartzMap Space ℂ) x = f x := by simp [ft]; /-> ⊢ (sch h) x = ↑(f x) -/ rfl
  rw [← this, SchwartzMap.fourierInv_coe, Real.fourierInv_eq']; /-> ⊢ ∫ (v : Space), Complex.exp (↑(2 * π * inner ℝ v x) * Complex.I) • (ft h) v = ∫ (k : Space), (ft h) k * ch k x -/ simp only [ch, smul_eq_mul, mul_comm]
lemma ftD (h : CC f) (j k) : ft (h.D (ee j)) k = 2*π*Complex.I * k j * ft h k := by
  have : sch (h.D (ee j)) = LineDeriv.lineDerivOp (ee j) (sch h) := by
    ext x; rw [SchwartzMap.lineDerivOp_apply_eq_fderiv]
    --> x : Space  ⊢ (sch ⋯) x = (fderiv ℝ (⇑(sch h)) x) (ee j)
    have := (Complex.ofRealCLM.hasFDerivAt.comp x (smd h.s x).hasFDerivAt).fderiv
    --> this : fderiv ℝ (⇑Complex.ofRealCLM ∘ f) x = Complex.ofRealCLM ∘SL fderiv ℝ f x
    exact (congrArg (fun L => L (ee j)) this).symm
  have t : (inner ℝ · (ee j)).HasTemperateGrowth := by fun_prop
  rw [ft, this, SchwartzMap.fourier_lineDerivOp_eq]
  --> ⊢ ((2 * ↑π * Complex.I) • (SchwartzMap.smulLeftCLM ℂ fun x => inner ℝ x (ee j)) (𝓕 (sch h))) k = …
  simp [t]; /-> ⊢ 2 * ↑π * Complex.I * (↑(inner ℝ k (ee j)) * (𝓕 (sch h)) k) = 2 * ↑π * Complex.I * ↑(k.ofLp j) * (ft h) k -/ simp [ee, EuclideanSpace.inner_single_right, ft, mul_assoc]
def Gh (v : ℝ) (A k : Space) : ℂ := (rexp (-(π^2*v*‖k‖^2)) : ℝ) * ch k A
@[fun_prop] lemma Ghc (v A) : Continuous (Gh v A) := by unfold Gh ch; /-> ⊢ Continuous fun k => ↑(rexp (-(π ^ 2 * v * ‖k‖ ^ 2))) * Complex.exp (↑(2 * π * inner ℝ k A) * Complex.I) -/ fun_prop
lemma Ghn (v A k) : ‖Gh v A k‖ = rexp (-(π^2*v*‖k‖^2)) := by
  rw [Gh, norm_mul, chn, Complex.norm_real]; /-> ⊢ ‖rexp (-(π ^ 2 * v * ‖k‖ ^ 2))‖ * 1 = rexp (-(π ^ 2 * v * ‖k‖ ^ 2)) -/ simp
lemma gft {b : ℝ} (h : 0 < b) (k : Space) : ∫ x : Space, (rexp (-(b*‖x‖^2)) : ℝ) * ch k x = ((π/b*√(π/b) * rexp (-(π^2*‖k‖^2/b)) : ℝ) : ℂ) := by
  have := GaussianFourier.integral_cexp_neg_mul_sq_norm_add (V := Space) (b := b) h (2*π*Complex.I) k
  --> this : ∫ (v : Space), Complex.exp (-↑b * ↑‖v‖ ^ 2 + 2 * ↑π * Complex.I * ↑(inner ℝ k v)) = (↑π / ↑b) ^ (↑(Module.finrank ℝ Space) / 2) * Complex.exp ((2 * ↑π * Complex.I) ^ 2 * ↑‖k‖ ^ 2 / (4 * ↑b))
  rw [← r32 (by positivity), Complex.ofReal_mul, Complex.ofReal_cpow (by positivity)]
  --> ⊢ ∫ (x : Space), ↑(rexp (-(b * ‖x‖ ^ 2))) * ch k x = ↑(π / b) ^ ↑(3 / 2) * ↑(rexp (-(π ^ 2 * ‖k‖ ^ 2 / b)))
  convert this using 2
  --> ⊢ (fun x => ↑(rexp (-(b * ‖x‖ ^ 2))) * ch k x) = fun v => Complex.exp (-↑b * ↑‖v‖ ^ 2 + 2 * ↑π * Complex.I * ↑(inner ℝ k v))
  · ext x; simp only [ch, Complex.ofReal_exp, ← Complex.exp_add]; congr 1; push_cast; /-> x : Space  ⊢ -(↑b * ↑‖x‖ ^ 2) + 2 * ↑π * ↑(inner ℝ k x) * Complex.I = -↑b * ↑‖x‖ ^ 2 + 2 * ↑π * Complex.I * ↑(inner ℝ k x) -/ ring
  --> ⊢ ↑(π / b) ^ ↑(3 / 2) = (↑π / ↑b) ^ (↑(Module.finrank ℝ Space) / 2)
  · simp
  --> ⊢ ↑(rexp (-(π ^ 2 * ‖k‖ ^ 2 / b))) = Complex.exp ((2 * ↑π * Complex.I) ^ 2 * ↑‖k‖ ^ 2 / (4 * ↑b))
  · push_cast; congr 1; simp only [mul_pow, Complex.I_sq]; /-> ⊢ -(↑π ^ 2 * ↑‖k‖ ^ 2 / ↑b) = 2 ^ 2 * ↑π ^ 2 * -1 * ↑‖k‖ ^ 2 / (4 * ↑b) -/ ring
lemma Gft (h : 0 < v) (A k) : ∫ x, G v A x * ch k x = Gh v A k := by
  rw [← integral_add_right_eq_self _ A]
  --> ⊢ ∫ (x : Space), ↑(G v A (x + A)) * ch k (x + A) ∂volume = Gh v A k
  have this (x) : G v A (x+A) * ch k (x+A) = ch k A / (π*v*√(π*v):ℝ) * ((rexp (-(v⁻¹*‖x‖^2)) : ℝ) * ch k x) := by
    simp only [G, hke, ds, add_sub_cancel_right, ch, inner_add_right]; push_cast
    --> ⊢ Complex.exp (-↑‖x‖ ^ 2 / ↑v) / (↑π * ↑v * ↑√(π * v)) * Complex.exp (2 * ↑π * (↑(inner ℝ k x) + ↑(inner ℝ k A)) * Complex.I) = Complex.exp (2 * ↑π * ↑(inner ℝ k A) * Complex.I) / (↑π * ↑v * ↑√(π * v)) * (Complex.exp (-((↑v)⁻¹ * ↑‖x‖ ^ 2)) * Complex.exp (2 * ↑π * ↑(inner ℝ k x) * Complex.I))
    simp only [mul_add, add_mul, Complex.exp_add]; /-> ⊢ … * (… * Complex.exp (2 * ↑π * ↑(inner ℝ k A) * Complex.I)) = Complex.exp (2 * ↑π * ↑(inner ℝ k A) * Complex.I) / (↑π * ↑v * ↑√(π * v)) * (Complex.exp (-((↑v)⁻¹ * ↑‖x‖ ^ 2)) * Complex.exp (2 * ↑π * ↑(inner ℝ k x) * Complex.I)) -/ ring_nf
  simp only [this]; rw [integral_const_mul, gft (inv_pos.2 h), Gh]
  --> ⊢ ch k A / ↑(π * v * √(π * v)) * ↑(π / v⁻¹ * √(π / v⁻¹) * rexp (-(π ^ 2 * ‖k‖ ^ 2 / v⁻¹))) = ↑(rexp (-(π ^ 2 * v * ‖k‖ ^ 2))) * ch k A
  simp only [div_inv_eq_mul]; /-> ⊢ ch k A / ↑(π * v * √(π * v)) * ↑(π * v * √(π * v) * rexp (-(π ^ 2 * ‖k‖ ^ 2 * v))) = … -/ rw [Complex.ofReal_mul _ (rexp _), ← mul_assoc, div_mul_cancel₀ _ (Complex.ofReal_ne_zero.2 (by positivity)), mul_comm, mul_right_comm]
lemma Gswap {α} [MeasureSpace α] [SFinite (volume : Measure α)] (h : 0 < v) (A) {a : α → ℂ} (i : Integrable a) {K : α → Space} (m : Measurable K) :
    ∫ x, G v A x * ∫ k, a k * ch (K k) x = ∫ k, a k * Gh v A (K k) := by
  simp only [← Gft h, ← integral_const_mul]
  --> ⊢ ∫ (x : Space) (a_1 : α), ↑(G v A x) * (a a_1 * ch (K a_1) x) = ∫ (k : α) (a_1 : Space), a k * (↑(G v A a_1) * ch (K k) a_1)
  rw [integral_integral_swap]
  --> ⊢ ∫ (y : α) (x : Space), ↑(G v A x) * (a y * ch (K y) x) = …
  · simp only [mul_left_comm]
  --> ⊢ Integrable (Function.uncurry fun x a_1 => ↑(G v A x) * (a a_1 * ch (K a_1) x)) (volume.prod volume)
  simp only [Function.uncurry_def, ← mul_assoc]
  --> ⊢ Integrable (fun p => ↑(G v A p.1) * a p.2 * ch (K p.2) p.1) (volume.prod volume)
  exact (((Gb h A).i.ofReal (𝕜 := ℂ)).mul_prod i).mul_bdd (Measurable.aestronglyMeasurable (by unfold ch; fun_prop)) (ae_of_all _ fun _ => (chn _ _).le)
lemma Gf1 (h : 0 < v) (A) (c : CC f) : (ip (G v A) f : ℂ) = ∫ k, ft c k * Gh v A k := by
  rw [← Gswap h A (ft c).integrable measurable_id', ip, ← integral_complex_ofReal]; /-> ⊢ ∫ (x : Space), ↑(G v A x * f x) = ∫ (x : Space), ↑(G v A x) * ∫ (k : Space), (ft c) k * ch k x -/ simp only [← finv, Complex.ofReal_mul]
def pB (v : ℝ) (A : Space) (c : CC f) (p : Space × Space) : ℂ := ft c p.1 * Gh v A p.1 * conj (ft c p.2 * Gh v A p.2)
def pU (v : ℝ) (p : Space × Space) : ℝ := 2*π^2*v * inner ℝ p.1 p.2
def pQ (v : ℝ) (A : Space) (c : CC f) (n : ℕ) : ℂ := ∫ p, pB v A c p * (pU v p : ℂ)^n
lemma ftI2 (c : CC f) : Integrable fun p : Space × Space => ft c p.1 * conj (ft c p.2) :=
  (ft c).integrable.mul_prod (Complex.conjCLE.toContinuousLinearMap.integrable_comp (ft c).integrable)
lemma pBc (v A) (c : CC f) : Continuous (pB v A c) := by have := (ft c).continuous; unfold pB; /-> this : Continuous ⇑(ft c)  ⊢ Continuous fun p => (ft c) p.1 * Gh v A p.1 * (starRingEnd ℂ) ((ft c) p.2 * Gh v A p.2) -/ fun_prop
@[fun_prop] lemma pUc (v) : Continuous (pU v) := by unfold pU; /-> ⊢ Continuous fun p => 2 * π ^ 2 * v * inner ℝ p.1 p.2 -/ fun_prop
lemma pdom (h : 0 < v) (A) (c : CC f) : Integrable fun p => ‖pB v A c p‖ * rexp |pU v p| := by
  have := pBc v A c
  --> this : Continuous (pB v A c)
  refine (ftI2 c).mono (Continuous.aestronglyMeasurable (by fun_prop)) (ae_of_all _ fun p => ?_)
  --> p : Space × Space  ⊢ ‖‖pB v A c p‖ * rexp |pU v p|‖ ≤ ‖(ft c) p.1 * (starRingEnd ℂ) ((ft c) p.2)‖
  rw [norm_of_nonneg (by positivity)]
  --> ⊢ ‖pB v A c p‖ * rexp |pU v p| ≤ ‖(ft c) p.1 * (starRingEnd ℂ) ((ft c) p.2)‖
  simp only [pB, norm_mul, Complex.norm_conj, Ghn]
  --> ⊢ ‖(ft c) p.1‖ * rexp (-(π ^ 2 * v * ‖p.1‖ ^ 2)) * (‖(ft c) p.2‖ * rexp (-(π ^ 2 * v * ‖p.2‖ ^ 2))) * rexp |pU v p| ≤ ‖(ft c) p.1‖ * ‖(ft c) p.2‖
  have : rexp (-(π^2*v*‖p.1‖^2)) * rexp (-(π^2*v*‖p.2‖^2)) * rexp |pU v p| ≤ 1 := by
    rw [← exp_add, ← exp_add, exp_le_one_iff, pU, abs_mul, abs_of_pos (by positivity)]
    --> ⊢ -(π ^ 2 * v * ‖p.1‖ ^ 2) + -(π ^ 2 * v * ‖p.2‖ ^ 2) + 2 * π ^ 2 * v * |inner ℝ p.1 p.2| ≤ 0
    have a : 2*|inner ℝ p.1 p.2| ≤ ‖p.1‖^2+‖p.2‖^2 := by nlinarith [abs_real_inner_le_norm p.1 p.2, sq_nonneg (‖p.1‖-‖p.2‖)]
    linarith [mul_le_mul_of_nonneg_left a (show 0 ≤ π^2*v by positivity)]
  linarith [mul_le_mul_of_nonneg_left this (show 0 ≤ ‖ft c p.1‖*‖ft c p.2‖ by positivity)]
lemma hsx (x : ℝ) : HasSum (fun n : ℕ => x^n / n.factorial) (rexp x) := by
  rw [exp_eq_exp_ℝ]; exact NormedSpace.expSeries_div_hasSum_exp x
lemma pQs (h : 0 < v) (A) (c : CC f) : HasSum (fun n => (pQ v A c n).re / n.factorial) (∫ x, G v A x * f x^2) := by
  have e : ((∫ x, G v A x * f x^2 : ℝ) : ℂ) = ∫ p, pB v A c p * (rexp (pU v p) : ℝ) := by
    rw [← integral_complex_ofReal]
    --> ⊢ ∫ (x : Space), ↑(G v A x * f x ^ 2) = ∫ (p : Space × Space), pB v A c p * ↑(rexp (pU v p))
    refine Eq.trans (congrArg _ (funext fun x => ?_)) ((Gswap h A (ftI2 c) (K := fun p => p.1 - p.2) (by fun_prop)).trans (congrArg _ (funext fun p => ?_)))
    --> x : Space
    --> ⊢ ↑(G v A x * f x ^ 2) = ↑(G v A x) * ∫ (k : Space × Space), (ft c) k.1 * (starRingEnd ℂ) ((ft c) k.2) * ch (k.1 - k.2) x
    · simp only [chs, mul_mul_mul_comm _ (conj _), ← map_mul]
      --> ⊢ ↑(G v A x * f x ^ 2) = ↑(G v A x) * ∫ (k : Space × Space), (ft c) k.1 * ch k.1 x * (starRingEnd ℂ) ((ft c) k.2 * ch k.2 x)
      rw [Measure.volume_eq_prod, integral_prod_mul (fun k => ft c k * ch k x) (fun k => conj (ft c k * ch k x)), integral_conj, ← finv]; /-> ⊢ ↑(G v A x * f x ^ 2) = ↑(G v A x) * (↑(f x) * (starRingEnd ℂ) ↑(f x)) -/ simp [sq]
    --> p : Space × Space
    --> ⊢ (ft c) p.1 * (starRingEnd ℂ) ((ft c) p.2) * Gh v A (p.1 - p.2) = pB v A c p * ↑(rexp (pU v p))
    · rw [Gh, show -(π^2*v*‖p.1-p.2‖^2) = -(π^2*v*‖p.1‖^2) + -(π^2*v*‖p.2‖^2) + pU v p by rw [norm_sub_sq_real, pU]; /-> ⊢ -(π ^ 2 * v * (‖p.1‖ ^ 2 - 2 * inner ℝ p.1 p.2 + ‖p.2‖ ^ 2)) = … + 2 * π ^ 2 * v * inner ℝ p.1 p.2 -/ ring]
      --> ⊢ … * (↑(rexp (-(π ^ 2 * v * ‖p.1‖ ^ 2) + -(π ^ 2 * v * ‖p.2‖ ^ 2) + pU v p)) * ch (p.1 - p.2) A) = pB v A c p * ↑(rexp (pU v p))
      simp only [pB, Gh, chs, exp_add, Complex.ofReal_mul, map_mul, Complex.conj_ofReal]; /-> ⊢ … * (↑(rexp (-(π ^ 2 * v * ‖p.1‖ ^ 2))) * ↑(rexp (-(π ^ 2 * v * ‖p.2‖ ^ 2))) * ↑(rexp (pU v p)) * (ch p.1 A * (starRingEnd ℂ) (ch p.2 A))) = (ft c) p.1 * (↑(rexp (-(π ^ 2 * v * ‖p.1‖ ^ 2))) * ch p.1 A) * ((starRingEnd ℂ) ((ft c) p.2) * (↑(rexp (-(π ^ 2 * v * ‖p.2‖ ^ 2))) * (starRingEnd ℂ) (ch p.2 A))) * ↑(rexp (pU v p)) -/ ring
  have cc := pBc v A c
  --> cc : Continuous (pB v A c)
  have s := hasSum_integral_of_dominated_convergence (μ := volume) (F := fun (n : ℕ) p => pB v A c p * (pU v p^n / n.factorial : ℝ)) (f := fun p => pB v A c p * (rexp (pU v p) : ℝ))
    (fun n p => ‖pB v A c p‖ * (|pU v p|^n / n.factorial)) (fun n => Continuous.aestronglyMeasurable (by fun_prop))
    (fun n => ae_of_all _ fun p => by simp) (ae_of_all _ fun p => ((hsx _).mul_left _).summable)
    (by simp only [tsum_mul_left, (hsx _).tsum_eq]; exact pdom h A c) (ae_of_all _ fun p => (Complex.hasSum_ofReal.2 (hsx _)).mul_left _)
  --> s : HasSum (fun n => ∫ (a : Space × Space), pB v A c a * ↑(pU v a ^ n / ↑n.factorial)) (∫ (a : Space × Space), pB v A c a * ↑(rexp (pU v a)))
  rw [← e] at s
  --> s : HasSum … ↑(∫ (x : Space), G v A x * f x ^ 2)
  simp only [Complex.ofReal_div, Complex.ofReal_pow, ← mul_div_assoc, integral_div] at s
  --> s : HasSum (fun n => (∫ (a : Space × Space), pB v A c a * ↑(pU v a) ^ n) / ↑↑n.factorial) ↑(∫ (x : Space), G v A x * f x ^ 2)
  simpa only [Complex.div_ofReal_re, Complex.ofReal_re, pQ] using Complex.hasSum_re s
lemma pQn (h : 0 < v) (A) (c : CC f) (n) : (pQ v A c (n+1)).re = v/2 * ∑ j, (pQ v A (c.D (ee j)) n).re := by
  rw [← Complex.re_sum, ← Complex.re_ofReal_mul]; congr 1
  --> ⊢ pQ v A c (n + 1) = ↑(v / 2) * ∑ i, pQ v A ⋯ n
  unfold pQ; rw [← integral_finset_sum, ← integral_const_mul]
  --> ⊢ ∫ (p : Space × Space), pB v A c p * ↑(pU v p) ^ (n + 1) = ∫ (a : Space × Space), ↑(v / 2) * ∑ i, pB v A ⋯ a * ↑(pU v a) ^ n
  · congr 1; ext p
    --> p : Space × Space  ⊢ pB v A c p * ↑(pU v p) ^ (n + 1) = ↑(v / 2) * ∑ i, pB v A ⋯ p * ↑(pU v p) ^ n
    rw [pow_succ]; generalize (pU v p : ℂ)^n = q
    --> q : ℂ  ⊢ pB v A c p * (q * ↑(pU v p)) = ↑(v / 2) * ∑ i, pB v A ⋯ p * q
    simp only [pB, ftD c, pU, PiLp.inner_apply, Fin.sum_univ_three]
    simp [map_ofNat]; ring_nf; simp only [Complex.I_sq]; ring
  --> ⊢ ∀ i ∈ univ, Integrable (fun p => pB v A ⋯ p * ↑(pU v p) ^ n) volume
  intro j _
  --> j : Fin 3;  a✝ : j ∈ univ
  have cc := pBc v A (c.D (ee j))
  --> cc : Continuous (pB v A ⋯)
  refine ((pdom h A (c.D (ee j))).mul_const n.factorial).mono' (Continuous.aestronglyMeasurable (by fun_prop)) (ae_of_all _ fun p => ?_)
  --> p : Space × Space  ⊢ ‖pB v A ⋯ p * ↑(pU v p) ^ n‖ ≤ ‖pB v A ⋯ p‖ * rexp |pU v p| * ↑n.factorial
  rw [norm_mul, mul_assoc]; gcongr
  --> ⊢ ‖↑(pU v p) ^ n‖ ≤ rexp |pU v p| * ↑n.factorial
  rw [← div_le_iff₀ (by positivity)]; /-> ⊢ ‖↑(pU v p) ^ n‖ / ↑n.factorial ≤ rexp |pU v p| -/ simpa using pow_div_factorial_le_exp _ (abs_nonneg (pU v p)) n
lemma pQ0 (h : 0 < v) (A) (c : CC f) : (pQ v A c 0).re = ip (G v A) f^2 := by
  simp only [pQ, pow_zero, mul_one, pB]
  --> ⊢ (∫ (p : Space × Space), (ft c) p.1 * Gh v A p.1 * (starRingEnd ℂ) ((ft c) p.2 * Gh v A p.2)).re = ip (G v A) f ^ 2
  rw [Measure.volume_eq_prod, integral_prod_mul (fun k => ft c k * Gh v A k) (fun k => conj (ft c k * Gh v A k)), integral_conj, ← Gf1 h]; /-> ⊢ (↑(ip (G v A) f) * (starRingEnd ℂ) ↑(ip (G v A) f)).re = ip (G v A) f ^ 2 -/ simp [sq]
lemma pQp (h : 0 < v) (A n) (c : CC f) : 0 ≤ (pQ v A c n).re := by
  induction n generalizing f with
  --> ⊢ 0 ≤ (pQ v A c 0).re
  | zero => rw [pQ0 h]; /-> ⊢ 0 ≤ ip (G v A) f ^ 2 -/ positivity
  --> ih : ∀ {f : Space → ℝ} (c : CC f), 0 ≤ (pQ v A c n).re  ⊢ 0 ≤ (pQ v A c (n + 1)).re
  | succ n ih => rw [pQn h]; /-> ⊢ 0 ≤ v / 2 * ∑ j, (pQ v A ⋯ n).re -/ exact mul_nonneg (by positivity) (sum_nonneg fun j _ => ih _)
lemma poinC (h : 0 < v) (A) (c : CC f) : ∫ x, G v A x * f x^2 ≤ ip (G v A) f^2 + v/2 * ∑ j, ∫ x, G v A x * D (ee j) f x^2 := by
  have a := (hasSum_nat_add_iff' 1).2 (pQs h A c)
  --> a : HasSum (fun n => (pQ v A c (n + 1)).re / ↑(n + 1).factorial) ((∫ (x : Space), G v A x * f x ^ 2) - ∑ i ∈ range 1, (pQ v A c i).re / ↑i.factorial)
  have b := (hasSum_sum (s := univ) fun j _ => pQs h A (c.D (ee j))).mul_left (v/2)
  --> b : HasSum (fun i => v / 2 * ∑ i_1, (pQ v A ⋯ i).re / ↑i.factorial) (v / 2 * ∑ i, ∫ (x : Space), G v A x * D (ee i) f x ^ 2)
  have := hasSum_le (fun n => by
    --> n : ℕ  ⊢ (pQ v A c (n + 1)).re / ↑(n + 1).factorial ≤ v / 2 * ∑ i, (pQ v A ⋯ n).re / ↑n.factorial
    rw [← sum_div, ← mul_div_assoc, ← pQn h A c]
    --> ⊢ (pQ v A c (n + 1)).re / ↑(n + 1).factorial ≤ (pQ v A c (n + 1)).re / ↑n.factorial
    have := pQp h A (n+1) c
    --> this : 0 ≤ (pQ v A c (n + 1)).re
    gcongr; omega) a b
  --> this : (∫ (x : Space), G v A x * f x ^ 2) - ∑ i ∈ range 1, (pQ v A c i).re / ↑i.factorial ≤ v / 2 * ∑ i, ∫ (x : Space), G v A x * D (ee i) f x ^ 2
  simp [pQ0 h] at this; /-> this : ∫ (x : Space), G v A x * f x ^ 2 ≤ (v / 2 * ∑ i, ∫ (x : Space), G v A x * D (ee i) f x ^ 2) + ip (G v A) f ^ 2 -/ linarith
lemma ftI (c : CC f) : Integrable fun k => ‖ft c k‖^2 := ((ft c).memLp 2).integrable_norm_pow (p := 2) (by simp)
lemma ftT (c : CC f) : (Integrable fun k => 2*π^2*‖k‖^2*‖ft c k‖^2) ∧ TT f f = ∫ k, 2*π^2*‖k‖^2*‖ft c k‖^2 := by
  have e (k : Space) : 2*π^2*‖k‖^2*‖ft c k‖^2 = (∑ j, ‖ft (c.D (ee j)) k‖^2)/2 := by
    simp [ftD c, EuclideanSpace.norm_sq_eq, Fin.sum_univ_three, mul_pow]; /-> ⊢ 2 * π ^ 2 * (k.ofLp 0 ^ 2 + k.ofLp 1 ^ 2 + k.ofLp 2 ^ 2) * ‖(ft c) k‖ ^ 2 = (2 ^ 2 * π ^ 2 * k.ofLp 0 ^ 2 * ‖(ft c) k‖ ^ 2 + 2 ^ 2 * π ^ 2 * k.ofLp 1 ^ 2 * ‖(ft c) k‖ ^ 2 + 2 ^ 2 * π ^ 2 * k.ofLp 2 ^ 2 * ‖(ft c) k‖ ^ 2) / 2 -/ ring
  simp only [e]
  --> ⊢ Integrable (fun k => (∑ j, ‖(ft ⋯) k‖ ^ 2) / 2) volume ∧ TT f f = ∫ (k : Space), (∑ j, ‖(ft ⋯) k‖ ^ 2) / 2
  refine ⟨(integrable_finset_sum _ fun j _ => ftI _).div_const _, ?_⟩
  --> ⊢ TT f f = ∫ (k : Space), (∑ j, ‖(ft ⋯) k‖ ^ 2) / 2
  rw [integral_div, integral_finset_sum _ fun j _ => ftI _, TT]; congr 2; ext j
  --> j : Fin 3  ⊢ ip (D (ee j) f) (D (ee j) f) = ∫ (a : Space), ‖(ft ⋯) a‖ ^ 2
  rw [ft, SchwartzMap.integral_norm_sq_fourier, ip]; congr 1; ext x
  --> x : Space  ⊢ D (ee j) f x * D (ee j) f x = ‖(sch ⋯) x‖ ^ 2
  show _ = ‖(D (ee j) f x : ℂ)‖^2
  --> ⊢ D (ee j) f x * D (ee j) f x = ‖↑(D (ee j) f x)‖ ^ 2
  simp [sq]
lemma Ghint (h : 0 < v) (A) : ∫ k, Gh v A k = hk v (‖A‖^2) := by
  simp only [Gh, chc _ A]; rw [gft (by positivity), hke]; congr 1
  --> ⊢ π / (π ^ 2 * v) * √(π / (π ^ 2 * v)) * rexp (-(π ^ 2 * ‖A‖ ^ 2 / (π ^ 2 * v))) = rexp (-‖A‖ ^ 2 / v) / (π * v * √(π * v))
  rw [show π/(π^2*v) = (π*v)⁻¹ by field_simp, sqrt_inv]; /-> ⊢ (π * v)⁻¹ * (√(π * v))⁻¹ * rexp (-(π ^ 2 * ‖A‖ ^ 2 / (π ^ 2 * v))) = rexp (-‖A‖ ^ 2 / v) / (π * v * √(π * v)) -/ field_simp
lemma Ghcou (h : 0 < v) (A) : (Integrable fun k => (Gh v A k).re / (π^2*‖k‖^2)) ∧ ∫ k, (Gh v A k).re / (π^2*‖k‖^2) = pot v (‖A‖^2) / π := by
  have I {t} (h : 0 < t) : Integrable (Gh t A) := .of_integral_ne_zero (by rw [Ghint h]; /-> t : ℝ;  h : 0 < t  ⊢ ↑(hk t (‖A‖ ^ 2)) ≠ 0 -/ exact_mod_cast (hk0 h _).ne')
  have i : Integrable (fun p : ℝ × Space => Gh (v+p.1) A p.2) ((volume.restrict (Set.Ioi 0)).prod volume) := by
    rw [integrable_prod_iff (by apply Measurable.aestronglyMeasurable; unfold Gh ch; /-> ⊢ Measurable fun p => ↑(rexp (-(π ^ 2 * (v + p.1) * ‖p.2‖ ^ 2))) * Complex.exp (↑(2 * π * inner ℝ p.2 A) * Complex.I) -/ fun_prop)]
    --> ⊢ (∀ᵐ (x : ℝ) ∂volume.restrict (Set.Ioi 0), Integrable (fun y => Gh (v + (x, y).1) A (x, y).2) volume) ∧ Integrable (fun x => ∫ (y : Space), ‖Gh (v + (x, y).1) A (x, y).2‖) (volume.restrict (Set.Ioi 0))
    constructor
    --> ⊢ ∀ᵐ (x : ℝ) ∂volume.restrict (Set.Ioi 0), Integrable (fun y => Gh (v + (x, y).1) A (x, y).2) volume
    · filter_upwards [ae_restrict_mem measurableSet_Ioi] with s hs using I (add_pos h hs)
    --> ⊢ Integrable (fun x => ∫ (y : Space), ‖Gh (v + (x, y).1) A (x, y).2‖) (volume.restrict (Set.Ioi 0))
    · have : IntegrableOn (fun s => hk (v+s) 0) (Set.Ioi 0) := Integrable.of_integral_ne_zero fun z => by
        --> z : ∫ (a : ℝ) in Set.Ioi 0, hk (v + a) 0 = 0  ⊢ False
        have := pot0 h 0; rw [poth h, z] at this; simp at this
      refine this.congr_fun (fun s hs => ?_) measurableSet_Ioi
      --> s : ℝ;  hs : s ∈ Set.Ioi 0
      --> ⊢ (fun s => hk (v + s) 0) s = ∫ (y : Space), ‖Gh (v + (s, y).1) A (s, y).2‖
      have := Ghint (add_pos h hs) 0
      --> this : ∫ (k : Space), Gh (v + s) 0 k = ↑(hk (v + s) (‖0‖ ^ 2))
      simp only [Gh, show ∀ k, ch k 0 = 1 by simp [ch], mul_one, integral_complex_ofReal, Complex.ofReal_inj] at this
      --> this : ∫ (x : Space), rexp (-(π ^ 2 * (v + s) * ‖x‖ ^ 2)) = hk (v + s) (‖0‖ ^ 2)
      simp [Ghn, this]
  have e : (fun k => ∫ s in Set.Ioi 0, (Gh (v+s) A k).re) =ᵐ[volume] fun k => (Gh v A k).re / (π^2*‖k‖^2) := by
    filter_upwards [Measure.ae_ne volume 0] with k k0
    --> k : Space;  k0 : k ≠ 0
    --> ⊢ ∫ (s : ℝ) in Set.Ioi 0, (Gh (v + s) A k).re = (Gh v A k).re / (π ^ 2 * ‖k‖ ^ 2)
    have this (s) : (Gh (v+s) A k).re = (Gh v A k).re * rexp (-(π^2*‖k‖^2)*s) := by
      simp only [Gh, Complex.re_ofReal_mul]; rw [mul_right_comm (rexp _), ← exp_add]; /-> ⊢ rexp (-(π ^ 2 * (v + s) * ‖k‖ ^ 2)) * (ch k A).re = rexp (-(π ^ 2 * v * ‖k‖ ^ 2) + -(π ^ 2 * ‖k‖ ^ 2) * s) * (ch k A).re -/ ring_nf
    simp only [this]; rw [integral_const_mul, integral_exp_mul_Ioi (neg_neg_of_pos (by positivity))]; simp only [mul_zero, exp_zero, neg_div_neg_eq]; /-> ⊢ (Gh v A k).re * (1 / (π ^ 2 * ‖k‖ ^ 2)) = (Gh v A k).re / (π ^ 2 * ‖k‖ ^ 2) -/ ring
  refine ⟨i.re.integral_prod_right.congr e, ?_⟩
  --> ⊢ ∫ (k : Space), (Gh v A k).re / (π ^ 2 * ‖k‖ ^ 2) = pot v (‖A‖ ^ 2) / π
  rw [← integral_congr_ae e, ← integral_integral_swap (f := fun s k => (Gh (v+s) A k).re) i.re, poth h, mul_div_cancel_left₀ _ pi_ne_zero]
  --> ⊢ ∫ (x : ℝ) in Set.Ioi 0, ∫ (y : Space), (Gh (v + x) A y).re = ∫ (s : ℝ) in Set.Ioi 0, hk (v + s) (‖A‖ ^ 2)
  refine setIntegral_congr_fun measurableSet_Ioi fun s hs => ?_
  --> s : ℝ;  hs : s ∈ Set.Ioi 0  ⊢ ∫ (y : Space), (Gh (v + s) A y).re = hk (v + s) (‖A‖ ^ 2)
  exact (integral_re (I (add_pos h hs))).trans (by rw [Ghint (add_pos h hs)]; /-> ⊢ RCLike.re ↑(hk (v + s) (‖A‖ ^ 2)) = hk (v + s) (‖A‖ ^ 2) -/ simp)
lemma dual {ι} (s : Finset ι) (z v : ι → ℝ) (A : ι → Space) (h : ∀ i, 0 < v i) (c : CC f) :
    2 * ∑ i ∈ s, z i * ip (G (v i) (A i)) f ≤ TT f f + (∑ i ∈ s, ∑ j ∈ s, z i * pot (v i + v j) (ds (A i) (A j)) * z j) / (2*π) := by
  have C (i j) := Ghcou (add_pos (h i) (h j)) (A i - A j)
  --> C : ∀ (i j : ι), Integrable (fun k => (Gh (v i + v j) (A i - A j) k).re / (π ^ 2 * ‖k‖ ^ 2)) volume ∧ ∫ (k : Space), (Gh (v i + v j) (A i - A j) k).re / (π ^ 2 * ‖k‖ ^ 2) = pot (v i + v j) (‖A i - A j‖ ^ 2) / π
  have I (i) : Integrable fun k => ft c k * Gh (v i) (A i) k := (ft c).integrable.mul_bdd (c := 1) (Ghc _ _).aestronglyMeasurable (ae_of_all _ fun k => by
    --> i : ι;  k : Space  ⊢ ‖Gh (v i) (A i) k‖ ≤ 1
    have := h i; rw [Ghn, exp_le_one_iff, neg_nonpos]; /-> this : 0 < v i  ⊢ 0 ≤ π ^ 2 * v i * ‖k‖ ^ 2 -/ positivity)
  have i1 (i) (_ : i ∈ s) := (I i).re.const_mul (z i)
  --> i1 : ∀ i ∈ s, Integrable (fun x => z i * RCLike.re ((ft c) x * Gh (v i) (A i) x)) volume
  have i2 (i j) (_ : j ∈ s) := (C i j).1.const_mul (z i * z j / 2)
  --> i2 : ∀ (i j : ι), j ∈ s → Integrable (fun x => z i * z j / 2 * ((Gh (v i + v j) (A i - A j) x).re / (π ^ 2 * ‖x‖ ^ 2))) volume
  have i3 (i) (_ : i ∈ s) := integrable_finset_sum s (i2 i)
  --> i3 : ∀ i ∈ s, Integrable (fun a => ∑ i_1 ∈ s, z i * z i_1 / 2 * ((Gh (v i + v i_1) (A i - A i_1) a).re / (π ^ 2 * ‖a‖ ^ 2))) volume
  have := integral_mono_ae ((integrable_finset_sum s i1).const_mul 2) ((ftT c).1.add (integrable_finset_sum s i3)) (by
    --> ⊢ (fun x => 2 * ∑ i ∈ s, z i * RCLike.re ((ft c) x * Gh (v i) (A i) x)) ≤ᵐ[volume] (fun k => 2 * π ^ 2 * ‖k‖ ^ 2 * ‖(ft c) k‖ ^ 2) + fun a => ∑ i ∈ s, ∑ i_1 ∈ s, z i * z i_1 / 2 * ((Gh (v i + v i_1) (A i - A i_1) a).re / (π ^ 2 * ‖a‖ ^ 2))
    filter_upwards [Measure.ae_ne volume 0] with k k0
    --> k : Space;  k0 : k ≠ 0  ⊢ 2 * ∑ i ∈ s, z i * RCLike.re ((ft c) k * Gh (v i) (A i) k) ≤ (… + …) k
    have p : 0 < 2*π^2*‖k‖^2 := by positivity
    have key (a b : ℂ) (t : ℝ) (p : 0 < t) : 2 * (a*b).re ≤ t*‖a‖^2 + (b * conj b).re / t := by
      simp [Complex.sq_norm, Complex.normSq_apply]; field_simp; /-> ⊢ 2 * (a.re * b.re - a.im * b.im) * t ≤ t ^ 2 * (a.re ^ 2 + a.im ^ 2) + (b.re ^ 2 + b.im ^ 2) -/ nlinarith [sq_nonneg (t*a.re-b.re), sq_nonneg (t*a.im+b.im)]
    simp only [Pi.add_apply]
    --> ⊢ … ≤ … + ∑ i ∈ s, ∑ i_1 ∈ s, z i * z i_1 / 2 * ((Gh (v i + v i_1) (A i - A i_1) k).re / (π ^ 2 * ‖k‖ ^ 2))
    refine le_of_eq_of_le (congrArg (2 * ·) ?_) ((key (ft c k) (∑ i ∈ s, z i * Gh (v i) (A i) k) _ p).trans_eq (congrArg (HAdd.hAdd _) (Eq.symm ?_)))
    --> ⊢ ∑ i ∈ s, z i * RCLike.re ((ft c) k * Gh (v i) (A i) k) = ((ft c) k * ∑ i ∈ s, ↑(z i) * Gh (v i) (A i) k).re
    · simp only [mul_sum, Complex.re_sum, mul_left_comm (ft c k), Complex.re_ofReal_mul]; /-> ⊢ ∑ i ∈ s, z i * RCLike.re ((ft c) k * Gh (v i) (A i) k) = ∑ x ∈ s, z x * ((ft c) k * Gh (v x) (A x) k).re -/ rfl
    --> ⊢ … = ((∑ i ∈ s, ↑(z i) * Gh (v i) (A i) k) * (starRingEnd ℂ) (∑ i ∈ s, ↑(z i) * Gh (v i) (A i) k)).re / (2 * π ^ 2 * ‖k‖ ^ 2)
    · rw [map_sum, sum_mul_sum]; simp only [Complex.re_sum, sum_div]
      --> ⊢ … = ∑ x ∈ s, ∑ i ∈ s, (↑(z x) * Gh (v x) (A x) k * (starRingEnd ℂ) (↑(z i) * Gh (v i) (A i) k)).re / (2 * π ^ 2 * ‖k‖ ^ 2)
      refine sum_congr rfl fun i _ => sum_congr rfl fun j _ => ?_
      --> i : ι;  x✝¹ : i ∈ s;  j : ι;  x✝ : j ∈ s
      --> ⊢ z i * z j / 2 * ((Gh (v i + v j) (A i - A j) k).re / (π ^ 2 * ‖k‖ ^ 2)) = (↑(z i) * Gh (v i) (A i) k * (starRingEnd ℂ) (↑(z j) * Gh (v j) (A j) k)).re / (2 * π ^ 2 * ‖k‖ ^ 2)
      have : z i * Gh (v i) (A i) k * conj (z j * Gh (v j) (A j) k) = (z i * z j : ℝ) * Gh (v i + v j) (A i - A j) k := by
        simp only [Gh, chc k, chs, mul_add, add_mul, neg_add, exp_add, map_mul, Complex.conj_ofReal, Complex.ofReal_mul]; /-> ⊢ ↑(z i) * (↑(rexp (-(π ^ 2 * v i * ‖k‖ ^ 2))) * ch (A i) k) * (↑(z j) * (↑(rexp (-(π ^ 2 * v j * ‖k‖ ^ 2))) * (starRingEnd ℂ) (ch (A j) k))) = ↑(z i) * ↑(z j) * (↑(rexp (-(π ^ 2 * v i * ‖k‖ ^ 2))) * ↑(rexp (-(π ^ 2 * v j * ‖k‖ ^ 2))) * (ch (A i) k * (starRingEnd ℂ) (ch (A j) k))) -/ ring
      rw [this, Complex.re_ofReal_mul]; /-> ⊢ … = z i * z j * (Gh (v i + v j) (A i - A j) k).re / (2 * π ^ 2 * ‖k‖ ^ 2) -/ ring)
  --> this : ∫ (x : Space), 2 * ∑ i ∈ s, z i * RCLike.re ((ft c) x * Gh (v i) (A i) x) ≤ ∫ (x : Space), ((fun k => 2 * π ^ 2 * ‖k‖ ^ 2 * ‖(ft c) k‖ ^ 2) + fun a => ∑ i ∈ s, ∑ i_1 ∈ s, z i * z i_1 / 2 * ((Gh (v i + v i_1) (A i - A i_1) a).re / (π ^ 2 * ‖a‖ ^ 2))) x
  rw [integral_add' (ftT c).1 (integrable_finset_sum s i3), ← (ftT c).2, integral_const_mul, integral_finset_sum s i1, integral_finset_sum s i3] at this
  --> this : 2 * ∑ i ∈ s, ∫ (a : Space), z i * RCLike.re ((ft c) a * Gh (v i) (A i) a) ≤ TT f f + ∑ i ∈ s, ∫ (a : Space), …
  simp only [integral_finset_sum s (i2 _), integral_const_mul, (C _ _).2, integral_re (I _), ← Gf1 (h _)] at this
  --> this : 2 * ∑ x ∈ s, z x * RCLike.re ↑(ip (G (v x) (A x)) f) ≤ TT f f + ∑ x ∈ s, ∑ x_1 ∈ s, z x * z x_1 / 2 * (pot (v x + v x_1) (‖A x - A x_1‖ ^ 2) / π)
  refine le_trans this (le_of_eq ?_)
  --> ⊢ TT f f + ∑ x ∈ s, ∑ x_1 ∈ s, z x * z x_1 / 2 * (pot (v x + v x_1) (‖A x - A x_1‖ ^ 2) / π) = …
  simp only [sum_div, ds]; congr 1; /-> ⊢ … = ∑ x ∈ s, ∑ i ∈ s, z x * pot (v x + v i) (‖A x - A i‖ ^ 2) * z i / (2 * π) -/ exact sum_congr rfl fun i _ => sum_congr rfl fun j _ => by ring
lemma coupsd {ι} (s : Finset ι) (z v : ι → ℝ) (A : ι → Space) (h : ∀ i, 0 < v i) :
    0 ≤ ∑ i ∈ s, ∑ j ∈ s, z i * pot (v i + v j) (ds (A i) (A j)) * z j := by
  have := dual s z v A h (f := fun _ => 0) ⟨contDiff_const, HasCompactSupport.zero⟩
  --> this : (2 * ∑ i ∈ s, z i * ip (G (v i) (A i)) fun x => 0) ≤ (TT (fun x => 0) fun x => 0) + (∑ i ∈ s, ∑ j ∈ s, z i * pot (v i + v j) (ds (A i) (A j)) * z j) / (2 * π)
  simp [TT, ip, D] at this
  --> this : 0 ≤ (∑ i ∈ s, ∑ j ∈ s, z i * pot (v i + v j) (ds (A i) (A j)) * z j) / (2 * π)
  simpa using (le_div_iff₀ (by positivity)).1 this
lemma dsS (A) : Sm fun x => ds x A := (contDiff_id.sub contDiff_const).norm_sq ℝ
lemma Drad {F : ℝ → ℝ} {d A x} (h : HasDerivAt F d (ds x A)) (k) : D (ee k) (fun x => F (ds x A)) x = 2*d*(x k - A k) := by
  have : HasFDerivAt (fun x => F (ds x A)) _ x := h.comp_hasFDerivAt x ((hasFDerivAt_id x).sub_const A).norm_sq
  --> this : HasFDerivAt (fun x => F (ds x A)) (d • 2 • (innerSL ℝ) (id x - A) ∘SL ContinuousLinearMap.id ℝ Space) x
  rw [D, this.fderiv]; simp [ee, EuclideanSpace.inner_single_right]; /-> ⊢ d * (2 * (x.ofLp k - A.ofLp k)) = 2 * d * (x.ofLp k - A.ofLp k) -/ ring
lemma coS (A : Space) (k) : Sm fun x : Space => x k - A k := by unfold Sm; /-> ⊢ ContDiff ℝ ↑⊤ fun x => x.ofLp k - A.ofLp k -/ fun_prop
lemma coD (A : Space) (k x) : D (ee k) (fun x : Space => x k - A k) x = 1 := by
  have : HasFDerivAt (fun x : Space => x k - A k) _ x := (EuclideanSpace.proj (𝕜 := ℝ) k).hasFDerivAt.sub_const (A k)
  --> this : HasFDerivAt (fun x => x.ofLp k - A.ofLp k) (EuclideanSpace.proj k) x
  rw [D, this.fderiv]; /-> ⊢ (EuclideanSpace.proj k) (ee k) = 1 -/ simp [ee]
lemma CC.mul (c : CC f) {g} (h : Sm g) : CC fun x => g x * f x := ⟨h.mul c.s, c.c.mul_left⟩
lemma ibp (c : CC f) {g} (h : Sm g) (e) : ∫ x, g x * D e f x = -∫ x, D e g x * f x :=
  integral_mul_fderiv_eq_neg_fderiv_mul_of_integrable (c.mul (smD h e)).b.i ((c.D e).mul h).b.i (c.mul h).b.i (fun x _ => smd h x) (fun x _ => smd c.s x)
lemma GS (v A) : Sm (G v A) := ((dsS A).neg.div_const v).exp.div_const _
lemma GD (v A k) : D (ee k) (G v A) = fun x => -2/v * ((x k - A k) * G v A x) := by
  ext x
  --> x : Space  ⊢ D (ee k) (G v A) x = -2 / v * ((x.ofLp k - A.ofLp k) * G v A x)
  refine (Drad (F := hk v) (((hasDerivAt_neg' (ds x A)).div_const v).exp.div_const _) k).trans ?_
  --> ⊢ 2 * (rexp (-ds x A / v) * (-1 / v) / (PI * v * √(PI * v))) * (x.ofLp k - A.ofLp k) = …
  simp only [G, hke, Numerics.PI]; /-> ⊢ 2 * (rexp (-ds x A / v) * (-1 / v) / (π * v * √(π * v))) * (x.ofLp k - A.ofLp k) = -2 / v * ((x.ofLp k - A.ofLp k) * (rexp (-ds x A / v) / (π * v * √(π * v)))) -/ ring
lemma GH (h : 0 < v) (A) : HH ee (G v A) := by
  refine ⟨GS v A, Gb h A, fun k => ?_⟩
  --> k : Fin 3  ⊢ BI (D (ee k) (G v A))
  rw [GD]; apply BI.cm
  --> ⊢ BI fun x => (x.ofLp k - A.ofLp k) * G v A x
  have b := ((Gb h A).cm (1+3*v/2)).sub ((Lb h A).cm (v^2/2))
  --> b : BI fun x => (1 + 3 * v / 2) * G v A x - v ^ 2 / 2 * LG v A x
  have l (x : Space) : |(x k - A k) * G v A x| ≤ |(1+3*v/2) * G v A x - v^2/2 * LG v A x| := by
    rw [show (1+3*v/2) * G v A x - v^2/2 * LG v A x = (1+ds x A) * G v A x by simp only [LG, lk, G]; field_simp; ring, abs_mul, abs_mul]
    --> ⊢ |x.ofLp k - A.ofLp k| * |G v A x| ≤ |1 + ds x A| * |G v A x|
    refine mul_le_mul_of_nonneg_right (le_trans ?_ (le_abs_self _)) (abs_nonneg _)
    --> ⊢ |x.ofLp k - A.ofLp k| ≤ 1 + ds x A
    have : |x k - A k| ≤ ‖x - A‖ := PiLp.norm_apply_le (x-A) k
    unfold ds; /-> ⊢ |x.ofLp k - A.ofLp k| ≤ 1 + ‖x - A‖ ^ 2 -/ nlinarith [sq_nonneg (‖x-A‖-1)]
  have m := ((coS A k).mul (GS v A)).continuous
  --> m : Continuous fun x => (x.ofLp k - A.ofLp k) * G v A x
  obtain ⟨C, hC⟩ := b.b
  --> C : ℝ;  hC : ∀ (x : Space), |(1 + 3 * v / 2) * G v A x - v ^ 2 / 2 * LG v A x| ≤ C
  exact ⟨m.measurable, b.i.mono m.aestronglyMeasurable (ae_of_all _ l), C, fun x => (l x).trans (hC x)⟩
lemma TG (h : 0 < v) (A) (c : HH ee f) : TT (G v A) f = ip (LG v A) f := by
  have e (k x) : D (ee k) (D (ee k) (G v A)) x = -2/v * G v A x + 4/v^2 * ((x k - A k)^2 * G v A x) := by
    rw [GD, Dmul contDiff_const ((coS A k).mul (GS v A)), Dmul (coS A k) (GS v A), coD, GD]; simp [D]; /-> ⊢ -2 / v * ((x.ofLp k - A.ofLp k) * (-2 / v * ((x.ofLp k - A.ofLp k) * G v A x)) + G v A x) = … -/ ring
  have i (k) : Integrable fun x => f x * D (ee k) (D (ee k) (G v A)) x := by
    simp only [e]; refine c.b.mi (((Gb h A).cm _).i.add (Integrable.const_mul ?_ _))
    --> ⊢ Integrable (fun x => (x.ofLp k - A.ofLp k) ^ 2 * G v A x) volume
    refine (((Gb h A).cm (3*v/2)).sub ((Lb h A).cm (v^2/2))).i.mono' (Continuous.aestronglyMeasurable (by fun_prop)) (ae_of_all _ fun x => ?_)
    --> x : Space  ⊢ ‖(x.ofLp k - A.ofLp k) ^ 2 * G v A x‖ ≤ 3 * v / 2 * G v A x - v ^ 2 / 2 * LG v A x
    have p : 0 < G v A x := hk0 h _
    rw [show (3*v/2) * G v A x - v^2/2 * LG v A x = ds x A * G v A x by simp only [LG, lk, G]; field_simp; ring, norm_of_nonneg (by positivity), ds, ← sq_abs]
    --> ⊢ |x.ofLp k - A.ofLp k| ^ 2 * G v A x ≤ ‖x - A‖ ^ 2 * G v A x
    gcongr; /-> ⊢ |x.ofLp k - A.ofLp k| ≤ ‖x - A‖ -/ exact PiLp.norm_apply_le (x-A) k
  have this (k) : ip (D (ee k) (G v A)) (D (ee k) f) = -∫ x, f x * D (ee k) (D (ee k) (G v A)) x := by
    rw [ipc, ← neg_eq_iff_eq_neg]; symm
    --> ⊢ ∫ (x : Space), f x * D (ee k) (D (ee k) (G v A)) x = -ip (D (ee k) f) (D (ee k) (G v A))
    exact integral_mul_fderiv_eq_neg_fderiv_mul_of_integrable ((c.d k).mi ((GH h A).d k).i) (i k) (c.b.mi ((GH h A).d k).i) (fun x _ => smd c.s x) (fun x _ => smd (smD (GS v A) _) x)
  simp only [TT, this, sum_neg_distrib]
  --> ⊢ (-∑ x, ∫ (x_1 : Space), f x_1 * D (ee x) (D (ee x) (G v A)) x_1) / 2 = ip (LG v A) f
  rw [← integral_finset_sum _ fun k _ => i k, ← integral_neg, ← integral_div, ip]; congr 1; ext x
  --> x : Space  ⊢ (-∑ i, f x * D (ee i) (D (ee i) (G v A)) x) / 2 = LG v A x * f x
  simp only [e, Fin.sum_univ_three, LG, lk, G, dse]; ring
lemma hardy0 (c : CC f) (A) {d : ℝ} (h : 0 < d) : ∫ x, (ds x A + d)⁻¹ * (f x * f x) ≤ 8 * TT f f := by
  have p (x) : 0 < ds x A + d := by linarith [ds0 x A]
  have s : Sm fun x => (ds x A + d)⁻¹ := ((dsS A).add contDiff_const).inv fun x => (p x).ne'
  have c2 := c.mul c.s
  --> c2 : CC fun x => f x * f x
  have S (k) := (coS A k).mul s
  --> S : ∀ (k : Fin 3), ContDiff ℝ ↑⊤ fun x => (x.ofLp k - A.ofLp k) * (ds x A + d)⁻¹
  have i1 (k) := ((c2.D (ee k)).mul (S k)).b.i
  --> i1 : ∀ (k : Fin 3), Integrable (fun x => (x.ofLp k - A.ofLp k) * (ds x A + d)⁻¹ * D (ee k) (fun x => f x * f x) x) volume
  have i2 (k) := (c2.mul (smD (S k) (ee k))).b.i
  --> i2 : ∀ (k : Fin 3), Integrable (fun x => D (ee k) (fun x => (x.ofLp k - A.ofLp k) * (ds x A + d)⁻¹) x * (f x * f x)) volume
  have i3 (k) := ((c.D (ee k)).b.mi (c.D (ee k)).b.i).const_mul 4
  --> i3 : ∀ (k : Fin 3), Integrable (fun x => 4 * (D (ee k) f x * D (ee k) f x)) volume
  have i4 (k) (_ : k ∈ univ) := (((i1 k).fun_add (i2 k)).const_mul 2).fun_add (i3 k)
  --> i4 : ∀ k ∈ univ, Integrable (fun i => 2 * ((i.ofLp k - A.ofLp k) * (ds i A + d)⁻¹ * D (ee k) (fun x => f x * f x) i + D (ee k) (fun x => (x.ofLp k - A.ofLp k) * (ds x A + d)⁻¹) i * (f i * f i)) + 4 * (D (ee k) f i * D (ee k) f i)) volume
  refine (integral_mono (c2.mul s).b.i (integrable_finset_sum _ i4) fun x => ?_).trans_eq ?_
  --> x : Space
  --> ⊢ (ds x A + d)⁻¹ * (f x * f x) ≤ ∑ i, (2 * ((x.ofLp i - A.ofLp i) * (ds x A + d)⁻¹ * D (ee i) (fun x => f x * f x) x + D (ee i) (fun x => (x.ofLp i - A.ofLp i) * (ds x A + d)⁻¹) x * (f x * f x)) + 4 * (D (ee i) f x * D (ee i) f x))
  · simp only [Dmul c.s c.s, Dmul (coS A _) s, coD, Drad (F := fun u => (u+d)⁻¹) (((hasDerivAt_id' (ds x A)).add_const d).inv (p x).ne'), Fin.sum_univ_three, div_eq_mul_inv, ← inv_pow]
    have a : (ds x A + d)⁻¹ * ds x A ≤ 1 := by rw [inv_mul_le_iff₀ (p x)]; /-> ⊢ ds x A ≤ (ds x A + d) * 1 -/ linarith
    have b := inv_pos.2 (p x)
    --> b : 0 < (ds x A + d)⁻¹  ⊢ (long)
    generalize (ds x A + d)⁻¹ = q at a b
    --> q : ℝ;  a : q * ds x A ≤ 1;  b : 0 < q  ⊢ (long)
    rw [dse] at a
    --> a : q * ((x.ofLp 0 - A.ofLp 0) ^ 2 + (x.ofLp 1 - A.ofLp 1) ^ 2 + (x.ofLp 2 - A.ofLp 2) ^ 2) ≤ 1
    --> ⊢ (long)
    have t (k) := sq_nonneg (2 * D (ee k) f x + (x k - A k) * q * f x)
    --> t : ∀ (k : Fin 3), 0 ≤ (2 * D (ee k) f x + (x.ofLp k - A.ofLp k) * q * f x) ^ 2  ⊢ (long)
    linarith [t 0, t 1, t 2, mul_le_mul_of_nonneg_left a (show 0 ≤ q * f x^2 by positivity)]
  --> ⊢ ∫ (x : Space), ∑ i, (2 * ((x.ofLp i - A.ofLp i) * (ds x A + d)⁻¹ * D (ee i) (fun x => f x * f x) x + D (ee i) (fun x => (x.ofLp i - A.ofLp i) * (ds x A + d)⁻¹) x * (f x * f x)) + 4 * (D (ee i) f x * D (ee i) f x)) = 8 * TT f f
  · rw [integral_finset_sum _ i4]
    --> ⊢ ∑ i, ∫ (a : Space), 2 * ((a.ofLp i - A.ofLp i) * (ds a A + d)⁻¹ * D (ee i) (fun x => f x * f x) a + D (ee i) … a * (f a * f a)) + 4 * (D (ee i) f a * D (ee i) f a) = 8 * TT f f
    simp only [integral_add (((i1 _).fun_add (i2 _)).const_mul 2) (i3 _), integral_add (i1 _) (i2 _), ibp c2 (S _), neg_add_cancel, mul_zero, zero_add, integral_const_mul, ← mul_sum, TT, ip]; /-> ⊢ 4 * ∑ i, ∫ (a : Space), D (ee i) f a * D (ee i) f a = 8 * ((∑ k, ∫ (x : Space), D (ee k) f x * D (ee k) f x) / 2) -/ ring
lemma BI.inv (b : BI f) (A) : Integrable fun x => f x * (1/‖x - A‖) := …  -- left out, as it's proved elsewhere
lemma potm (h : 0 < v) : Measurable (pot v) := Antitone.measurable fun _ _ k => potle h k
lemma BI.pot (b : BI f) (h : 0 < v) (A) : Integrable fun x => f x * pot v (ds x A) :=
  b.i.mul_bdd (c := Numerics.pot v 0) ((potm h).comp (dsS A).continuous.measurable).aestronglyMeasurable (ae_of_all _ fun x => by
    --> ⊢ ‖Numerics.pot v (ds x A)‖ ≤ Numerics.pot v 0
    rw [norm_of_nonneg (pot0 h _).le]; /-> ⊢ Numerics.pot v (ds x A) ≤ Numerics.pot v 0 -/ exact potle h (ds0 _ _))
lemma hardy (c : CC f) (A) (h : 0 < v) : ∫ x, f x * f x * (1/‖x-A‖) ≤ (∫ x, f x * f x * pot v (ds x A)) + 16*√v * TT f f := by
  have b := c.b.mul c.b
  --> b : BI fun x => f x * f x
  have i := (b.inv A).sub (b.pot h A)
  --> i : Integrable ((fun x => f x * f x * (1 / ‖x - A‖)) - fun x => f x * f x * pot v (ds x A)) volume
  let g (n : ℕ) (x) := 2*√v * ((ds x A + 1/(n+1))⁻¹ * (f x * f x))
  have gi (n) : Integrable (g n) := ((c.mul c.s).mul (((dsS A).add contDiff_const).inv fun x => by have := ds0 x A; positivity)).b.i.const_mul _
  rw [← sub_le_iff_le_add', ← integral_sub' (b.inv A) (b.pot h A)]
  --> ⊢ ∫ (a : Space), ((fun x => f x * f x * (1 / ‖x - A‖)) - fun x => f x * f x * pot v (ds x A)) a ≤ 16 * √v * TT f f
  set F := (fun x => f x * f x * (1/‖x-A‖)) - fun x => f x * f x * pot v (ds x A) with hF
  --> ⊢ ∫ (a : Space), F a ≤ 16 * √v * TT f f
  refine le_of_tendsto' (tendsto_integral_of_dominated_convergence (F := fun n x => min (F x) (g n x)) _ (fun n => (i.inf (gi n)).1) i.norm (fun n => ae_of_all _ fun x => ?_) ?_) fun n => ?_
  --> n : ℕ;  x : Space  ⊢ ‖min (F x) (g n x)‖ ≤ ‖F x‖
  · have : 0 ≤ g n x := by have := ds0 x A; simp only [g, ← sq]; /-> this : 0 ≤ ds x A  ⊢ 0 ≤ 2 * √v * ((ds x A + 1 / (↑n + 1))⁻¹ * f x ^ 2) -/ positivity
    rcases le_total (F x) (g n x) with k | k
    --> k : F x ≤ g n x
    · rw [min_eq_left k]
    --> k : g n x ≤ F x
    · rw [min_eq_right k]; /-> ⊢ ‖g n x‖ ≤ ‖F x‖ -/ exact abs_le_abs_of_nonneg this k
  --> ⊢ ∀ᵐ (a : Space), Tendsto (fun n => min (F a) (g n a)) atTop (𝓝 (F a))
  · filter_upwards [Measure.ae_ne volume A] with x hx
    --> x : Space;  hx : x ≠ A  ⊢ Tendsto (fun n => min (F x) (g n x)) atTop (𝓝 (F x))
    have p : 0 < ds x A := pow_pos (norm_pos_iff.2 (sub_ne_zero.2 hx)) 2
    have := (tendsto_const_nhds (x := F x)).min (((((tendsto_one_div_add_atTop_nhds_zero_nat (𝕜 := ℝ)).const_add (ds x A)).inv₀ (by linarith)).mul_const (f x * f x)).const_mul (2*√v))
    --> this : Tendsto (fun b => min (F x) (2 * √v * ((ds x A + 1 / (↑b + 1))⁻¹ * (f x * f x)))) atTop (𝓝 (min (F x) (2 * √v * ((ds x A + 0)⁻¹ * (f x * f x)))))
    rw [min_eq_left] at this; /-> this : Tendsto (fun b => min (F x) (2 * √v * ((ds x A + 1 / (↑b + 1))⁻¹ * (f x * f x)))) atTop (𝓝 (F x)) -/ exact this
    --> ⊢ F x ≤ 2 * √v * ((ds x A + 0)⁻¹ * (f x * f x))
    have l := mul_le_mul_of_nonneg_left (invle h p) (mul_self_nonneg (f x))
    --> l : f x * f x * (1 / √(ds x A)) ≤ f x * f x * (pot v (ds x A) + 2 * √v / ds x A)
    rw [show √(ds x A) = ‖x-A‖ from sqrt_sq (norm_nonneg _), div_eq_mul_inv _ (ds _ _)] at l
    --> l : f x * f x * (1 / ‖x - A‖) ≤ f x * f x * (pot v (ds x A) + 2 * √v * (ds x A)⁻¹)
    simp only [hF, Pi.sub_apply, add_zero]; /-> ⊢ f x * f x * (1 / ‖x - A‖) - f x * f x * pot v (ds x A) ≤ 2 * √v * ((ds x A)⁻¹ * (f x * f x)) -/ linarith
  --> n : ℕ  ⊢ ∫ (a : Space), min (F a) (g n a) ≤ 16 * √v * TT f f
  · refine (integral_mono (i.inf (gi n)) (gi n) fun x => min_le_right _ _).trans ?_
    --> ⊢ ∫ (x : Space), g n x ≤ 16 * √v * TT f f
    simp only [g]; rw [integral_const_mul]
    --> ⊢ 2 * √v * ∫ (a : Space), (ds a A + 1 / (↑n + 1))⁻¹ * (f a * f a) ≤ 16 * √v * TT f f
    nlinarith [hardy0 c A (d := 1/(n+1)) (by positivity), sqrt_nonneg v]
end
def P (p : ℕ) : Space := WithLp.toLp 2 fun k => pt p k
def gg (f i : ℕ) := G (gv f i) (P (gp f i))
def ll (f i : ℕ) := LG (gv f i) (P (gp f i))
def md (f i g j : ℕ) := mid (gv f i) (gv g j) (P (gp f i)) (P (gp g j))
lemma gv0 (f i) : 0 < gv f i := exp_pos _
lemma mv0 (f i g j) : 0 < gv f i * gv g j / (gv f i + gv g j) := by have := gv0 f i; have := gv0 g j; /-> this✝ : 0 < gv f i;  this : 0 < gv g j -/ positivity
lemma pv0 (f i j) : 0 < pv f i j := mv0 f i f j
lemma ggb (f i) : BI (gg f i) := Gb (gv0 _ _) _
lemma ggh (f i) : HH ee (gg f i) := GH (gv0 _ _) _
lemma llb (f i) : BI (ll f i) := Lb (gv0 _ _) _
lemma dsn (x y : Space) : ds x y = n3 (x 0 - y 0) (x 1 - y 1) (x 2 - y 2) := by simp [dse, n3, sq]
lemma dde (p q) : ds (P p) (P q) = dd p q := dsn _ _
lemma d3e (p f i g j) : ds (P p) (md f i g j) = d3 p f i g j := dsn _ _
lemma d4e (f i j g k l) : ds (md f i f j) (md g k g l) = d4 f i j g k l := dsn _ _
lemma ove (f i g j) : ip (gg f i) (gg g j) = ov f i g j := by rw [gg, gg, ipGG (gv0 _ _) (gv0 _ _), dde]; /-> ⊢ hk (gv f i + gv g j) (dd (gp f i) (gp g j)) = ov f i g j -/ rfl
lemma kie (f i g j) : ip (ll f i) (gg g j) = ki f i g j := by rw [ll, gg, ipLG (gv0 _ _) (gv0 _ _), dde]; /-> ⊢ lk (gv f i + gv g j) (dd (gp f i) (gp g j)) = ki f i g j -/ rfl
lemma ggm (f i g j x) : gg f i x * gg g j x = ov f i g j * G (gv f i * gv g j / (gv f i + gv g j)) (md f i g j) x := by
  rw [gg, gg, GG (gv0 _ _) (gv0 _ _), dde]; /-> ⊢ hk (gv f i + gv g j) (dd (gp f i) (gp g j)) * G … (mid (gv f i) (gv g j) (P (gp f i)) (P (gp g j))) x = ov f i g j * G (gv f i * gv g j / (gv f i + gv g j)) (md f i g j) x -/ rfl
lemma ggp (f i j x) : gg f i x * gg f j x = ps f i j * G (pv f i j) (md f i f j) x := ggm f i f j x
macro "sc1" : tactic => `(tactic| refine Finset.sum_congr rfl fun _ _ => ?_)
macro "scr" : tactic => `(tactic| ((repeat (refine Finset.sum_congr (by with_reducible rfl) fun _ _ => ?_)); ring))
lemma symsum (n) (f : ℕ → ℕ → ℝ) (h : ∀ i j, f i j = f j i) : ∑ i ∈ range n, ∑ j ∈ range (i+1), tw i j * f i j = ∑ i ∈ range n, ∑ j ∈ range n, f i j := by
  induction n with
  | zero => simp
  | succ n ih =>
    rw [sum_range_succ, ih]; simp only [sum_range_succ, sum_add_distrib]
    have : ∑ j ∈ range n, tw n j * f n j = 2 * ∑ j ∈ range n, f n j := by
      rw [mul_sum]; exact sum_congr rfl fun j hj => by simp [tw, (mem_range.1 hj).ne']
    rw [this]; simp [tw, h _ n]; ring
lemma dls {n k} (h : k ∈ range n) (f : ℕ → ℝ) : ∑ i ∈ range n, dl k i * f i = f k := by simp [dl, mem_range.1 h]
def qf (n : ℕ) (M : ℕ → ℕ → ℝ) (y : ℕ → ℝ) := ∑ i ∈ range n, ∑ j ∈ range n, y i * M i j * y j
lemma qfa (n M N y) : qf n (fun i j => M i j + N i j) y = qf n M y + qf n N y := by simp [qf, mul_add, add_mul, sum_add_distrib]
lemma qfs (n M N y) : qf n (fun i j => M i j - N i j) y = qf n M y - qf n N y := by simp [qf, mul_sub, sub_mul]
lemma qfm (n c M y) : qf n (fun i j => c * M i j) y = c * qf n M y := by simp only [qf, mul_sum]; scr
lemma qfd (n y) : qf n dl y = ∑ i ∈ range n, y i^2 := sum_congr rfl fun i h => by simp [dl, mem_range.1 h, sq]
lemma s3 {α β γ} (a : Finset α) (b : Finset β) (c : Finset γ) (f : α → β → γ → ℝ) : ∑ i ∈ a, ∑ j ∈ b, ∑ k ∈ c, f i j k = ∑ k ∈ c, ∑ i ∈ a, ∑ j ∈ b, f i j k :=
  (sum_congr rfl fun _ _ => sum_comm).trans sum_comm
lemma qfg (n r) (R : ℕ → ℕ → ℝ) (y) : qf n (fun i j => ∑ k ∈ range r, R k i * R k j) y = ∑ k ∈ range r, (∑ i ∈ range n, R k i * y i)^2 := by
  simp only [qf, sq, mul_sum, sum_mul]; rw [s3]; scr
lemma psdc {n M N} (h : psd n M) (e : ∀ i ∈ range n, ∀ j ∈ range n, M i j = N i j) : psd n N := fun y =>
  (h y).trans_eq (sum_congr rfl fun i a => sum_congr rfl fun j b => by rw [e i a j b])
lemma psdq {n M} (h : psd n M) (y) : 0 ≤ qf n M y := h y
lemma rows {n r} {R S : ℕ → ℕ → ℝ} {y : ℕ → ℝ} {t} (p : psd r fun k l => dl k l - ∑ j ∈ range n, R l j * ∑ i ∈ range n, R k i * S i j)
    (h : ∀ z : ℕ → ℝ, 2 * ∑ i ∈ range n, z i * y i - qf n S z ≤ t) : qf n (fun i j => ∑ k ∈ range r, R k i * R k j) y ≤ t := by
  obtain ⟨w, hw⟩ : ∃ w : ℕ → ℝ, ∀ k, ∑ i ∈ range n, R k i * y i = w k := ⟨_, fun _ => rfl⟩
  have a := psdq p w
  --> a : 0 ≤ qf r (fun k l => dl k l - ∑ j ∈ range n, R l j * ∑ i ∈ range n, R k i * S i j) w
  have b := h fun i => ∑ k ∈ range r, w k * R k i
  --> b : (2 * ∑ i ∈ range n, (∑ k ∈ range r, w k * R k i) * y i - qf n S fun i => ∑ k ∈ range r, w k * R k i) ≤ t
  rw [qfs, qfd] at a
  --> a : 0 ≤ ∑ i ∈ range r, w i ^ 2 - qf r (fun k l => ∑ j ∈ range n, R l j * ∑ i ∈ range n, R k i * S i j) w
  have c : ∑ i ∈ range n, (∑ k ∈ range r, w k * R k i) * y i = ∑ k ∈ range r, w k^2 := by
    simp only [sum_mul]; rw [sum_comm]; /-> ⊢ ∑ y_1 ∈ range r, ∑ x ∈ range n, w y_1 * R y_1 x * y x = ∑ k ∈ range r, w k ^ 2 -/ simp only [mul_assoc, ← mul_sum, hw, sq]
  have d : qf n S (fun i => ∑ k ∈ range r, w k * R k i) = qf r (fun k l => ∑ j ∈ range n, R l j * ∑ i ∈ range n, R k i * S i j) w := by
    simp only [qf, sum_mul]; rw [s3]; sc1
    --> x✝ : x✝¹ ∈ range r
    --> ⊢ ∑ i ∈ range n, ∑ j ∈ range n, w x✝¹ * R x✝¹ i * S i j * ∑ k ∈ range r, w k * R k j = ∑ x ∈ range r, (w x✝¹ * ∑ j ∈ range n, R x j * ∑ i ∈ range n, R x✝¹ i * S i j) * w x
    simp only [mul_sum, sum_mul]; rw [s3]; sc1; rw [sum_comm]; /-> x✝² : x✝³ ∈ range r  ⊢ ∑ y ∈ range n, ∑ x ∈ range n, w x✝³ * R x✝³ x * S x y * (w x✝¹ * R x✝¹ y) = ∑ x ∈ range n, ∑ i ∈ range n, w x✝³ * (R x✝¹ x * (R x✝³ i * S i x)) * w x✝¹ -/ scr
  rw [qfg]; simp only [hw]; /-> ⊢ ∑ x ∈ range r, w x ^ 2 ≤ t -/ linarith
def UU : Space → ℝ := lc (range nU) uc (gg 1)
def pp (a : ℕ) : Space → ℝ := lc (range nB) (PC a) (gg 1)
lemma UUb : BI UU := .lc (ggb 1)
lemma ppb (a) : BI (pp a) := .lc (ggb 1)
structure F1 : Prop where
  k : kap < 1
  g : 0 ≤ gam
  p1 : psd nB fun k l => dl k l - (mg * RD k l - ∑ a ∈ range nP, XM a l * XRD a k)
  p2 : psd nB fun i j => (mg * RR i j - ∑ a ∈ range nP, XM a i * XR a j) + ∑ a ∈ range nP, PM a i * PM a j - dl i j
  p3 : psd nE fun k l => dl k l - ∑ j ∈ range nE, R1 l j * RM k j
  p4 : psd nK fun k l => dl k l - ∑ j ∈ range nK, R2 l j * RS k j
  p5 : psd nK fun a b => gam * ∑ k ∈ range nK, R2 k a * R2 k b + ∑ k ∈ range nE, RQ k a * RQ k b + ∑ k ∈ range (sz 9), LM k a * LM k b - ∑ k ∈ range nP, dl k a * dl k b
  w1 : ∀ x, UU x ≤ lc (range nB) (fun i => |wd i|) (gg 1) x + om
  w2 : ∀ x, lc (range nB) (fun i => |wd i| * gv 1 i) (gg 1) x ≤ kap
lemma crude0 (H : F1) {f} (c : CC f) : ∫ x, UU x * f x^2 ≤ TT f f + om * ip f f + ∑ a ∈ range nP, ip (pp a) f^2 := by
  let y (i) := sw i * ip (gg 1 i) f
  have k := sub_pos.2 H.k
  --> k : 0 < 1 - kap
  have R {k} (h : k ∈ range nB) (x : ℕ → ℝ) : ∑ i ∈ range nB, RR k i * x i = mg * x k - ∑ a ∈ range nP, XM a k * ∑ i ∈ range nB, XM a i * x i := by
    simp only [RR, sub_mul, sum_sub_distrib, mul_assoc mg, ← mul_sum, dls h]
    --> ⊢ mg * x k - ∑ x_1 ∈ range nB, (∑ a ∈ range nP, XM a k * XM a x_1) * x x_1 = …
    simp only [sum_mul, mul_sum, mul_assoc]; /-> ⊢ mg * x k - ∑ x_1 ∈ range nB, ∑ x_2 ∈ range nP, XM x_2 k * (XM x_2 x_1 * x x_1) = mg * x k - ∑ x_1 ∈ range nP, ∑ i ∈ range nB, XM x_1 k * (XM x_1 i * x i) -/ rw [sum_comm]
  have a := rows (n := nB) (R := RR) (S := DM) (y := y) (t := (1-kap) * TT f f) (psdc H.p1 fun i a j b => by simp only [R a, R b]; rfl) fun z => by
    --> z : ℕ → ℝ  ⊢ 2 * ∑ i ∈ range nB, z i * y i - qf nB DM z ≤ (1 - kap) * TT f f
    have := mul_le_mul_of_nonneg_left (dual (range nB) (fun i => z i * sw i / (1-kap)) (gv 1) (fun i => P (gp 1 i)) (gv0 1) c) k.le
    --> this : (1 - kap) * (2 * ∑ i ∈ range nB, z i * sw i / (1 - kap) * ip (G (gv 1 i) (P (gp 1 i))) f) ≤ (1 - kap) * (TT f f + (∑ i ∈ range nB, ∑ j ∈ range nB, z i * sw i / (1 - kap) * pot (gv 1 i + gv 1 j) (ds (P (gp 1 i)) (P (gp 1 j))) * (z j * sw j / (1 - kap))) / (2 * π))
    rw [sub_le_iff_le_add]; rw [mul_add] at this
    --> this : … ≤ (1 - kap) * TT f f + (1 - kap) * (… / (2 * π))
    --> ⊢ 2 * ∑ i ∈ range nB, z i * y i ≤ (1 - kap) * TT f f + qf nB DM z
    refine le_of_eq_of_le ?_ (this.trans_eq (congrArg (HAdd.hAdd _) ?_))
    --> ⊢ 2 * ∑ i ∈ range nB, z i * y i = (1 - kap) * (2 * ∑ i ∈ range nB, z i * sw i / (1 - kap) * ip (G (gv 1 i) (P (gp 1 i))) f)
    · simp only [mul_sum, y, gg]; sc1; /-> x✝¹ : ℕ;  x✝ : x✝¹ ∈ range nB  ⊢ 2 * (z x✝¹ * (sw x✝¹ * ip (G (gv 1 x✝¹) (P (gp 1 x✝¹))) f)) = (1 - kap) * (2 * (z x✝¹ * sw x✝¹ / (1 - kap) * ip (G (gv 1 x✝¹) (P (gp 1 x✝¹))) f)) -/ field_simp
    --> ⊢ (1 - kap) * ((∑ i ∈ range nB, ∑ j ∈ range nB, z i * sw i / (1 - kap) * pot (gv 1 i + gv 1 j) (ds (P (gp 1 i)) (P (gp 1 j))) * (z j * sw j / (1 - kap))) / (2 * π)) = qf nB DM z
    · simp only [qf, sum_div, mul_sum, DM, dde]; sc1; sc1; /-> x✝³ : ℕ;  x✝² : x✝³ ∈ range nB;  x✝¹ : ℕ;  x✝ : x✝¹ ∈ range nB  ⊢ (1 - kap) * (z x✝³ * sw x✝³ / (1 - kap) * pot (gv 1 x✝³ + gv 1 x✝¹) (dd (gp 1 x✝³) (gp 1 x✝¹)) * (z x✝¹ * sw x✝¹ / (1 - kap)) / (2 * π)) = z x✝³ * (sw x✝³ * sw x✝¹ * pot (gv 1 x✝³ + gv 1 x✝¹) (dd (gp 1 x✝³) (gp 1 x✝¹)) / (2 * π) / (1 - kap)) * z x✝¹ -/ field_simp
  --> a : qf nB (fun i j => ∑ k ∈ range nB, RR k i * RR k j) y ≤ (1 - kap) * TT f f
  have b := psdq (psdc (N := fun i j => ∑ k ∈ range nB, RR k i * RR k j + ∑ a ∈ range nP, PM a i * PM a j - dl i j) H.p2 fun i a j b => by
    --> i : ℕ;  a : i ∈ range nB;  j : ℕ;  b : j ∈ range nB
    --> ⊢ mg * RR i j - ∑ a ∈ range nP, XM a i * XR a j + ∑ a ∈ range nP, PM a i * PM a j - dl i j = ∑ k ∈ range nB, RR k i * RR k j + ∑ a ∈ range nP, PM a i * PM a j - dl i j
    have this (k) : RR k i = RR i k := by simp [RR, dl, eq_comm, mul_comm]
    simp only [this, R a]; rfl) y
  --> b : 0 ≤ qf nB (fun i j => ∑ k ∈ range nB, RR k i * RR k j + ∑ a ∈ range nP, PM a i * PM a j - dl i j) y
  rw [qfs, qfa, qfd, qfg _ _ PM] at b
  --> b : 0 ≤ qf nB (fun i j => ∑ k ∈ range nB, RR k i * RR k j) y + ∑ k ∈ range nP, (∑ i ∈ range nB, PM k i * y i) ^ 2 - ∑ i ∈ range nB, y i ^ 2
  have e (a) : ip (pp a) f = ∑ i ∈ range nB, PM a i * y i := by simp only [pp, ipl (ggb 1) c.b, PC, y, mul_assoc]
  have sb {g : Space → ℝ} (h : BI g) : BI fun x => g x^2 := by simpa only [sq] using h.mul h
  have f2 := sb c.b
  --> f2 : BI fun x => f x ^ 2
  have d2 (j) := sb (c.D (ee j)).b
  --> d2 : ∀ (j : Fin 3), BI fun x => D (ee j) f x ^ 2
  have u : ∫ x, UU x * f x^2 ≤ ip (lc (range nB) (fun i => |wd i|) (gg 1)) (fun x => f x^2) + om * ip f f := by
    simp only [ip, ← sq]; rw [← integral_const_mul, ← integral_add ((BI.lc (ggb 1)).mi f2.i) (f2.cm _).i]
    --> ⊢ ∫ (x : Space), UU x * f x ^ 2 ≤ ∫ (a : Space), lc (range nB) (fun i => |wd i|) (gg 1) a * f a ^ 2 + om * f a ^ 2
    exact integral_mono (UUb.mi f2.i) (((BI.lc (ggb 1)).mi f2.i).add (f2.cm _).i) fun x => by
      --> x : Space  ⊢ UU x * f x ^ 2 ≤ lc (range nB) (fun i => |wd i|) (gg 1) x * f x ^ 2 + om * f x ^ 2
      simp only [← add_mul]; gcongr; /-> ⊢ UU x ≤ lc (range nB) (fun i => |wd i|) (gg 1) x + om -/ exact H.w1 x
  have v (j) : ip (lc (range nB) (fun i => |wd i| * gv 1 i) (gg 1)) (fun x => D (ee j) f x^2) ≤ kap * ip (D (ee j) f) (D (ee j) f) := by
    simp only [ip, ← sq]; rw [← integral_const_mul]
    --> ⊢ ∫ (x : Space), lc (range nB) (fun i => |wd i| * gv 1 i) (gg 1) x * D (ee j) f x ^ 2 ≤ ∫ (a : Space), kap * D (ee j) f a ^ 2
    exact integral_mono ((BI.lc (ggb 1)).mi (d2 j).i) ((d2 j).cm _).i fun x => mul_le_mul_of_nonneg_right (H.w2 x) (sq_nonneg _)
  rw [ipl (ggb 1) f2] at u
  --> u : ∫ (x : Space), UU x * f x ^ 2 ≤ (∑ i ∈ range nB, |wd i| * ip (gg 1 i) fun x => f x ^ 2) + om * ip f f
  have v' := sum_le_sum fun j (_ : j ∈ univ) => v j
  --> v' : (∑ i, ip (lc (range nB) (fun i => |wd i| * gv 1 i) (gg 1)) fun x => D (ee i) f x ^ 2) ≤ ∑ i, kap * ip (D (ee i) f) (D (ee i) f)
  simp only [ipl (ggb 1) (d2 _)] at v'
  --> v' : (∑ x, ∑ i ∈ range nB, |wd i| * gv 1 i * ip (gg 1 i) fun x_1 => D (ee x) f x_1 ^ 2) ≤ …
  rw [sum_comm] at v'; simp only [← mul_sum] at v'
  --> v' : (∑ x ∈ range nB, |wd x| * gv 1 x * ∑ i, ip (gg 1 x) fun x => D (ee i) f x ^ 2) ≤ kap * ∑ i, ip (D (ee i) f) (D (ee i) f)
  have w : ∑ i ∈ range nB, |wd i| * ip (gg 1 i) (fun x => f x^2) ≤ ∑ i ∈ range nB, (y i^2 + (|wd i| * gv 1 i * ∑ j, ip (gg 1 i) (fun x => D (ee j) f x^2))/2) := sum_le_sum fun i _ => by
    --> i : ℕ;  x✝ : i ∈ range nB
    --> ⊢ (|wd i| * ip (gg 1 i) fun x => f x ^ 2) ≤ y i ^ 2 + (|wd i| * gv 1 i * ∑ j, ip (gg 1 i) fun x => D (ee j) f x ^ 2) / 2
    refine (mul_le_mul_of_nonneg_left (poinC (gv0 1 i) (P (gp 1 i)) c) (abs_nonneg (wd i))).trans_eq ?_
    --> ⊢ |wd i| * (ip (G (gv 1 i) (P (gp 1 i))) f ^ 2 + gv 1 i / 2 * ∑ j, ∫ (x : Space), G (gv 1 i) (P (gp 1 i)) x * D (ee j) f x ^ 2) = …
    simp only [y, mul_pow, sw, sq_sqrt (abs_nonneg _), ip, gg]; /-> ⊢ |wd i| * ((∫ (x : Space), G (gv 1 i) (P (gp 1 i)) x * f x) ^ 2 + …) = |wd i| * (∫ (x : Space), G (gv 1 i) (P (gp 1 i)) x * f x) ^ 2 + (|wd i| * gv 1 i * ∑ j, ∫ (x : Space), G (gv 1 i) (P (gp 1 i)) x * D (ee j) f x ^ 2) / 2 -/ ring
  rw [sum_add_distrib, ← sum_div] at w
  --> w : … ≤ ∑ x ∈ range nB, y x ^ 2 + (∑ i ∈ range nB, |wd i| * gv 1 i * …) / 2
  simp only [e, TT] at a ⊢; /-> a : qf nB (fun i j => ∑ k ∈ range nB, RR k i * RR k j) y ≤ (1 - kap) * ((∑ k, ip (D (ee k) f) (D (ee k) f)) / 2)  ⊢ ∫ (x : Space), UU x * f x ^ 2 ≤ (∑ k, ip (D (ee k) f) (D (ee k) f)) / 2 + om * ip f f + ∑ x ∈ range nP, (∑ i ∈ range nB, PM x i * y i) ^ 2 -/ linarith
open Filter Topology in
lemma crude (H : F1) {f} (h : HH ee f) : ip (fun x => UU x * f x) f ≤ TT f f + om * ip f f + ∑ a ∈ range nP, ip (pp a) f^2 := by
  obtain ⟨χ, c, c1⟩ := bump
  --> χ : Space → ℝ;  c : CC χ;  c1 : χ 0 = 1
  have f2 : Integrable fun x => f x^2 := by simpa only [sq] using h.b.mi h.b.i
  have t (a) : Tendsto (fun n => ip (pp a) (cut χ f n)) atTop (𝓝 (ip (pp a) f)) := by
    have e (p q r : ℝ) : p / q * (r*q)^2 = p * (r^2*q) := by by_cases z : q = 0; simp [z]; /-> z : ¬q = 0 -/ field_simp
    obtain ⟨C, hC⟩ := c.b.b
    --> C : ℝ;  hC : ∀ (x : Space), |χ x| ≤ C
    have cc := c.s.continuous
    --> cc : Continuous χ
    have i := (ppb a).mi h.b.i
    --> i : Integrable (fun x => pp a x * f x) volume
    simp only [ip, cut, mul_left_comm (pp a _)]
    --> ⊢ Tendsto (fun n => ∫ (x : Space), χ ((1 / (↑n + 1)) • x) * (pp a x * f x)) atTop (𝓝 (∫ (x : Space), pp a x * f x))
    refine tendsto_integral_of_dominated_convergence _ (fun n => (Continuous.aestronglyMeasurable (by fun_prop)).mul i.1) (i.norm.const_mul C) (fun n => ae_of_all _ fun x => ?_) (ae_of_all _ fun x => ?_)
    --> n : ℕ;  x : Space  ⊢ ‖χ ((1 / (↑n + 1)) • x) * (pp a x * f x)‖ ≤ C * ‖pp a x * f x‖
    · rw [norm_mul]; gcongr; exact hC _
    --> x : Space  ⊢ Tendsto (fun n => χ ((1 / (↑n + 1)) • x) * (pp a x * f x)) atTop (𝓝 (pp a x * f x))
    · have : Continuous fun t : ℝ => χ (t • x) * (pp a x * f x) := by fun_prop
      exact (this.tendsto' 0 _ (by simp [c1])).comp tendsto_one_div_add_atTop_nhds_zero_nat
  have := le_of_tendsto_of_tendsto' (cutT c c1 h.s (UUb.mi f2))
    ((((tendsto_finset_sum univ fun k _ => cutD c c1 h.s h.b (h.d k) (W := fun _ => 1) continuous_const ⟨1, by simp⟩).div_const 2).add
    ((cutT c c1 h.s (f2.const_mul 1)).const_mul om)).add (tendsto_finset_sum (range nP) fun a _ => (t a).pow 2))
    (fun n => by simpa only [TT, ip, one_mul, sq] using crude0 H (cutC c h.s n))
  --> this : ∫ (x : Space), UU x * f x ^ 2 ≤ ((∑ c, ∫ (x : Space), 1 * D (ee c) f x ^ 2) / 2 + om * ∫ (x : Space), 1 * f x ^ 2) + ∑ c ∈ range nP, ip (pp c) f ^ 2
  simpa only [TT, ip, one_mul, sq, mul_assoc] using this
def ue (i : ℕ) (x : Space) := UU x * gg 0 i x
def a0 (i : ℕ) (x : Space) := ll 0 i x - ue i x
def a1 (i : ℕ) (x : Space) := a0 i x - (-om) * gg 0 i x
lemma ueb (i) : BI (ue i) := UUb.mul (ggb 0 i)
lemma a0b (i) : BI (a0 i) := (llb 0 i).sub (ueb i)
lemma a1b (i) : BI (a1 i) := (a0b i).sub ((ggb 0 i).cm _)
lemma uee (i) : ue i = lc (range nU) (UEc · i) fun k => G (UEv k i) (md 1 k 0 i) := by
  ext x; /-> x : Space  ⊢ ue i x = lc (range nU) (fun x => UEc x i) (fun k => G (UEv k i) (md 1 k 0 i)) x -/ simp only [ue, UU, lc, sum_mul, mul_assoc, ggm, UEc, UEv]
lemma d3ue (p k i) : d3u p k i = d3 p 1 k 0 i := rfl
lemma ue0 (k i) : 0 < UEv k i := mv0 1 k 0 i
lemma a0e {f} (h : BI f) (i) : ip f (a0 i) = ip (ll 0 i) f - ip f (ue i) := by
  rw [ipc (ll 0 i)]; /-> ⊢ ip f (a0 i) = ip f (ll 0 i) - ip f (ue i) -/ exact ipsr (llb 0 i) (ueb i) h
lemma a1e {f} (h : BI f) (i) : ip f (a1 i) = ip f (a0 i) + om * ip f (gg 0 i) := by
  refine (ipsr (a0b i) ((ggb 0 i).cm _) h).trans ?_
  --> ⊢ (ip f (a0 i) - ip f fun x => -om * gg 0 i x) = ip f (a0 i) + om * ip f (gg 0 i)
  simp only [ip, mul_left_comm (f _) (-om), integral_const_mul]; /-> ⊢ (∫ (x : Space), f x * a0 i x) - -om * ∫ (a : Space), f a * gg 0 i a = (∫ (x : Space), f x * a0 i x) + om * ∫ (x : Space), f x * gg 0 i x -/ ring
lemma GAe (f b i) (h : f = 1 ∨ b < nE) : ip (gg f b) (a0 i) = GA f b i := by
  rw [a0e (ggb _ _), kie, GA, if_pos h, uee, ipr (fun k => Gb (ue0 k i) _) (ggb _ _)]
  --> ⊢ ki 0 i f b - ∑ i_1 ∈ range nU, UEc i_1 i * ip (gg f b) (G (UEv i_1 i) (md 1 i_1 0 i)) = ki 0 i f b - ∑ k ∈ range nU, UEc k i * hk (gv f b + UEv k i) (d3u (gp f b) k i)
  simp only [gg, ipGG (gv0 _ _) (ue0 _ _), d3ue, d3e]
lemma LUe (j i) : ip (ll 0 j) (ue i) = LU j i := by
  rw [uee, ipr (fun k => Gb (ue0 k i) _) (llb _ _)]
  --> ⊢ ∑ i_1 ∈ range nU, UEc i_1 i * ip (ll 0 j) (G (UEv i_1 i) (md 1 i_1 0 i)) = LU j i
  simp only [ll, ipLG (gv0 _ _) (ue0 _ _), d3ue, d3e, LU]
lemma AAe {i j} (h : j ≤ i) (k : i < nE) : ip (a1 i) (a1 j) = AA i j := by
  have e : ip (ue i) (ue j) = ps 0 i j * ∑ k ∈ range nU, ∑ l ∈ range (k+1), UUc k l * hk (pv 0 i j + pv 1 k l) (d4 0 i j 1 k l) := by
    have u (x) : UU x * UU x = lc (range nU) (fun _ => 1) (fun k => lc (range (k+1)) (UUc k) fun l => G (pv 1 k l) (md 1 k 1 l)) x := by
      simp only [UU, lc, one_mul]; rw [sum_mul_sum, ← symsum _ _ fun _ _ => mul_comm _ _]
      --> ⊢ ∑ i ∈ range nU, ∑ j ∈ range (i + 1), tw i j * (uc i * gg 1 i x * (uc j * gg 1 j x)) = ∑ x_1 ∈ range nU, ∑ x_2 ∈ range (x_1 + 1), UUc x_1 x_2 * G (pv 1 x_1 x_2) (md 1 x_1 1 x_2) x
      sc1; sc1; rw [mul_mul_mul_comm, ggp, UUc]; /-> x✝² : x✝³ ∈ range nU;  x✝ : x✝¹ ∈ range (x✝³ + 1)  ⊢ tw x✝³ x✝¹ * (uc x✝³ * uc x✝¹ * (ps 1 x✝³ x✝¹ * G (pv 1 x✝³ x✝¹) (md 1 x✝³ 1 x✝¹) x)) = tw x✝³ x✝¹ * uc x✝³ * uc x✝¹ * ps 1 x✝³ x✝¹ * G (pv 1 x✝³ x✝¹) (md 1 x✝³ 1 x✝¹) x -/ ring
    --> u : ∀ (x : Space), UU x * UU x = lc (range nU) (fun x => 1) (fun k => lc (range (k + 1)) (UUc k) fun l => G (pv 1 k l) (md 1 k 1 l)) x
    simp only [ip, ue, mul_mul_mul_comm (UU _) (gg _ _ _), ggp, mul_comm (UU _ * UU _), mul_assoc (ps _ _ _)]
    --> ⊢ ∫ (x : Space), ps 0 i j * (G (pv 0 i j) (md 0 i 0 j) x * (UU x * UU x)) = …
    simp only [u, integral_const_mul]; congr 1
    --> ⊢ ∫ (a : Space), G (pv 0 i j) (md 0 i 0 j) a * lc (range nU) (fun x => 1) (fun k => lc (range (k + 1)) (UUc k) fun l => G (pv 1 k l) (md 1 k 1 l)) a = …
    refine (ipr (fun k => .lc fun l => Gb (pv0 _ _ _) _) (Gb (pv0 _ _ _) _)).trans ?_
    --> ⊢ ∑ i_1 ∈ range nU, 1 * ip (G (pv 0 i j) (md 0 i 0 j)) (lc (range (i_1 + 1)) (UUc i_1) fun l => G (pv 1 i_1 l) (md 1 i_1 1 l)) = …
    sc1; rw [one_mul, ipr (fun l => Gb (pv0 _ _ _) _) (Gb (pv0 _ _ _) _)]
    --> x✝ : x✝¹ ∈ range nU
    --> ⊢ ∑ i_1 ∈ range (x✝¹ + 1), UUc x✝¹ i_1 * ip (G (pv 0 i j) (md 0 i 0 j)) (G (pv 1 x✝¹ i_1) (md 1 x✝¹ 1 i_1)) = ∑ l ∈ range (x✝¹ + 1), UUc x✝¹ l * hk (pv 0 i j + pv 1 x✝¹ l) (d4 0 i j 1 x✝¹ l)
    simp only [ipGG (pv0 _ _ _) (pv0 _ _ _), d4e]
  rw [a1e (a1b i), ipc (a1 i), ipc (a1 i), a1e (a0b j), a1e (ggb _ _), ipc (a0 j) (gg _ _), GAe _ _ _ (.inr k), GAe _ _ _ (.inr (h.trans_lt k)), ipc (gg 0 j), ove,
    a0e (a0b j), ipc (a0 j), a0e (llb _ _), a0e (ueb _), LUe, LUe, e, ipc (ll 0 j), ll, ll, ipLL (gv0 _ _) (gv0 _ _), dde, AA, if_pos h]; ring
def vv (a : ℕ) := if a < nP then pp a else a1 (a - nP)
lemma vvb (a) : BI (vv a) := by unfold vv; split_ifs; /-> h✝ : a < nP  ⊢ BI (pp a) -/ exacts [ppb _, a1b _]
lemma PVe (a b) : ip (pp a) (vv b) = PV a b := by
  rw [pp, ipl (ggb 1) (vvb b), PV]; sc1; congr 1; unfold vv; split_ifs
  --> x✝ : x✝¹ ∈ range nB;  h✝ : b < nP  ⊢ ip (gg 1 x✝¹) (pp b) = PB b x✝¹
  · rw [ipc, pp, ipl (ggb 1) (ggb _ _)]; /-> ⊢ ∑ i ∈ range nB, PC b i * ip (gg 1 i) (gg 1 x✝¹) = PB b x✝¹ -/ simp only [ove, PB, BB]
  --> x✝ : x✝¹ ∈ range nB;  h✝ : ¬b < nP
  --> ⊢ ip (gg 1 x✝¹) (a1 (b - nP)) = GA 1 x✝¹ (b - nP) + om * ov 1 x✝¹ 0 (b - nP)
  · rw [a1e (ggb _ _), GAe _ _ _ (.inl rfl), ove]
lemma SSe (z) : qf nK SS z = ∑ a ∈ range nK, ∑ b ∈ range nK, z a * ip (vv a) (vv b) * z b := by
  refine sum_congr rfl fun a ha => sum_congr rfl fun b hb => ?_
  --> a : ℕ;  ha : a ∈ range nK;  b : ℕ;  hb : b ∈ range nK
  --> ⊢ z a * SS a b * z b = z a * ip (vv a) (vv b) * z b
  rw [mem_range, nK] at ha hb
  --> ha : a < nP + nE;  hb : b < nP + nE
  congr 2; unfold SS; split_ifs with h k l
  --> h : a < nP  ⊢ PV a b = ip (vv a) (vv b)
  · simp [← PVe, vv, h]
  --> h : ¬a < nP;  k : b < nP  ⊢ PV b a = ip (vv a) (vv b)
  · rw [ipc]; /-> ⊢ PV b a = ip (vv b) (vv a) -/ simp [← PVe, vv, k]
  --> h : ¬a < nP;  k : ¬b < nP;  l : b ≤ a  ⊢ AA (a - nP) (b - nP) = ip (vv a) (vv b)
  · rw [← AAe (by omega) (by omega)]; /-> ⊢ ip (a1 (a - nP)) (a1 (b - nP)) = ip (vv a) (vv b) -/ simp [vv, h, k]
  --> h : ¬a < nP;  k : ¬b < nP;  l : ¬b ≤ a  ⊢ AA (b - nP) (a - nP) = ip (vv a) (vv b)
  · rw [← AAe (by omega) (by omega), ipc]; simp [vv, h, k]
def el (k : ℕ) := lc (range nK) (LM k) vv
lemma elb (k) : BI (el k) := .lc vvb
lemma LLe : ∑ k ∈ range (sz 9), ip (el k) (el k) = LL := by
  refine sum_congr rfl fun k _ => Eq.trans ?_ (SSe (LM k)).symm
  --> k : ℕ;  x✝ : k ∈ range (sz 9)
  --> ⊢ ip (el k) (el k) = ∑ a ∈ range nK, ∑ b ∈ range nK, LM k a * ip (vv a) (vv b) * LM k b
  rw [el, ipl vvb (.lc vvb)]; simp only [ipr vvb (vvb _), mul_sum]; sc1; sc1; /-> x✝² : x✝³ ∈ range nK;  x✝ : x✝¹ ∈ range nK  ⊢ LM k x✝³ * (LM k x✝¹ * ip (vv x✝³) (vv x✝¹)) = LM k x✝³ * ip (vv x✝³) (vv x✝¹) * LM k x✝¹ -/ ring
lemma oneb (H : F1) {f} (h : HH ee f) : ip (fun x => UU x * f x) f ≤ TT f f + (gam + om) * ip f f + ∑ k ∈ range (sz 9), ip (el k) f^2 := by
  have b := h.b
  --> b : BI f
  let y (a) := ip (vv a) f
  have r2 := rows (S := SS) (y := y) (t := ip f f) H.p4 fun z => by rw [SSe]; /-> z : ℕ → ℝ  ⊢ 2 * ∑ i ∈ range nK, z i * y i - ∑ a ∈ range nK, ∑ b ∈ range nK, z a * ip (vv a) (vv b) * z b ≤ ip f f -/ exact bessel _ z vvb b
  --> r2 : qf nK (fun i j => ∑ k ∈ range nK, R2 k i * R2 k j) y ≤ ip f f
  have pe (a i) : ip (pp a) (gg 0 i) = PE a i := by simp only [pp, ipl (ggb 1) (ggb 0 i), ove, PE]
  have r1 := rows (S := MM) (y := fun i => ip (a1 i) f + ∑ a ∈ range nP, PE a i * ip (pp a) f) (t := TT f f + om * ip f f + ∑ a ∈ range nP, ip (pp a) f^2 - ip (fun x => UU x * f x) f) H.p3 fun z => by
    --> z : ℕ → ℝ
    --> ⊢ 2 * ∑ i ∈ range nE, z i * (ip (a1 i) f + ∑ a ∈ range nP, PE a i * ip (pp a) f) - qf nE MM z ≤ TT f f + om * ip f f + ∑ a ∈ range nP, ip (pp a) f ^ 2 - ip (fun x => UU x * f x) f
    have L : HH ee (lc (range nE) z (gg 0)) := .lc (ggh 0)
    have c := crude H (h.sub L)
    --> c : (ip (fun x => UU x * (f x - lc (range nE) z (gg 0) x)) fun x => f x - lc (range nE) z (gg 0) x) ≤ ((TT (fun x => f x - lc (range nE) z (gg 0) x) fun x => f x - lc (range nE) z (gg 0) x) + om * ip (fun x => f x - lc (range nE) z (gg 0) x) fun x => f x - lc (range nE) z (gg 0) x) + ∑ a ∈ range nP, (ip (pp a) fun x => f x - lc (range nE) z (gg 0) x) ^ 2
    have eu : (fun x => UU x * (f x - lc (range nE) z (gg 0) x)) = fun x => UU x * f x - lc (range nE) z ue x := by
      ext x; /-> x : Space  ⊢ UU x * (f x - lc (range nE) z (gg 0) x) = UU x * f x - lc (range nE) z ue x -/ simp only [mul_sub, lc, mul_sum, ue, mul_left_comm]
    rw [eu, ipexp _ z ueb (ggb 0) (UUb.mul b) b, ipexp _ z (ggb 0) (ggb 0) b b, TT] at c
    --> c : (ip (fun x => UU x * f x) f - ∑ i ∈ range nE, z i * ip (ue i) f - ∑ i ∈ range nE, z i * ip (gg 0 i) fun x => UU x * f x) + ∑ i ∈ range nE, ∑ j ∈ range nE, z i * ip (ue i) (gg 0 j) * z j ≤ (∑ k, ip (D (ee k) …) (D (ee k) …)) / 2 + om * (ip f f - ∑ i ∈ range nE, z i * ip (gg 0 i) f - ∑ i ∈ range nE, z i * ip (gg 0 i) f + ∑ i ∈ range nE, ∑ j ∈ range nE, z i * ip (gg 0 i) (gg 0 j) * z j) + …
    have ed (k) := ipexp (range nE) z (fun i => (ggh 0 i).d k) (fun i => (ggh 0 i).d k) (h.d k) (h.d k)
    --> ed : ∀ (k : Fin 3), (ip (fun x => D (ee k) f x - lc (range nE) z (fun i => D (ee k) (gg 0 i)) x) fun x => D (ee k) f x - lc (range nE) z (fun i => D (ee k) (gg 0 i)) x) = ip (D (ee k) f) (D (ee k) f) - ∑ i ∈ range nE, z i * ip (D (ee k) (gg 0 i)) (D (ee k) f) - ∑ i ∈ range nE, z i * ip (D (ee k) (gg 0 i)) (D (ee k) f) + ∑ i ∈ range nE, ∑ j ∈ range nE, z i * ip (D (ee k) (gg 0 i)) (D (ee k) (gg 0 j)) * z j
    have es (i) : ip (gg 0 i) (fun x => UU x * f x) = ip (ue i) f := by simp only [ip, ue, mul_assoc, mul_left_comm]
    simp only [Dsub h.s L.s, Dlc fun i => (ggh 0 i).s, ed, es, ipsr b L.b (ppb _), ipr (ggb 0) (ppb _), pe, sub_sq, sum_add_distrib, sum_sub_distrib, Fin.sum_univ_three] at c
    have A {g} (k : HH ee g) (i) : ip (a1 i) g = 1/2 * ip (D (ee 0) (gg 0 i)) (D (ee 0) g) + 1/2 * ip (D (ee 1) (gg 0 i)) (D (ee 1) g) + 1/2 * ip (D (ee 2) (gg 0 i)) (D (ee 2) g) - ip (ue i) g + om * ip (gg 0 i) g := by
      rw [ipc, a1e k.b, a0e k.b, ll, ← TG (gv0 _ _) _ k, ipc g, ipc g, TT, Fin.sum_univ_three, gg]; ring
    have m : qf nE MM z = qf nE (fun i j => ip (a1 i) (gg 0 j) + ∑ a ∈ range nP, PE a i * PE a j) z :=
      sum_congr rfl fun i _ => sum_congr rfl fun j hj => by
        --> i : ℕ;  x✝ : i ∈ range nE;  j : ℕ;  hj : j ∈ range nE
        --> ⊢ z i * MM i j * z j = z i * (fun i j => ip (a1 i) (gg 0 j) + ∑ a ∈ range nP, PE a i * PE a j) i j * z j
        beta_reduce; /-> ⊢ z i * MM i j * z j = z i * (ip (a1 i) (gg 0 j) + ∑ a ∈ range nP, PE a i * PE a j) * z j -/ rw [ipc, a1e (ggb _ _), GAe _ _ _ (.inr (mem_range.1 hj)), ove, MM]
    have x : ∑ a ∈ range nP, 2 * ip (pp a) f * ∑ i ∈ range nE, z i * PE a i = 2 * ∑ i ∈ range nE, z i * ∑ a ∈ range nP, PE a i * ip (pp a) f := by
      simp only [mul_sum]; rw [sum_comm]; /-> ⊢ ∑ y ∈ range nE, ∑ x ∈ range nP, 2 * ip (pp x) f * (z y * PE x y) = ∑ x ∈ range nE, ∑ i ∈ range nP, 2 * (z x * (PE i x * ip (pp i) f)) -/ scr
    rw [m, qfa, qfg]; simp only [A h, A (ggh _ _), qfa, qfs, qfm]
    simp only [qf, mul_comm (PE _ _) (z _), mul_add, mul_sub, sum_add_distrib, sum_sub_distrib, mul_left_comm (z _) om, mul_left_comm (z _) (1/2), ← mul_sum, TT, Fin.sum_univ_three]
    linarith
  --> r1 : (qf nE (fun i j => ∑ k ∈ range nE, R1 k i * R1 k j) fun i => ip (a1 i) f + ∑ a ∈ range nP, PE a i * ip (pp a) f) ≤ TT f f + om * ip f f + ∑ a ∈ range nP, ip (pp a) f ^ 2 - ip (fun x => UU x * f x) f
  have p := psdq H.p5 y
  --> p : 0 ≤ qf nK (fun a b => gam * ∑ k ∈ range nK, R2 k a * R2 k b + ∑ k ∈ range nE, RQ k a * RQ k b + ∑ k ∈ range (sz 9), LM k a * LM k b - ∑ k ∈ range nP, dl k a * dl k b) y
  rw [qfs, qfa, qfa, qfm, qfg _ _ RQ, qfg _ _ LM, qfg _ _ dl] at p
  --> p : 0 ≤ gam * qf nK (fun a b => ∑ k ∈ range nK, R2 k a * R2 k b) y + ∑ k ∈ range nE, (∑ i ∈ range nK, RQ k i * y i) ^ 2 + ∑ k ∈ range (sz 9), (∑ i ∈ range nK, LM k i * y i) ^ 2 - ∑ k ∈ range nP, (∑ i ∈ range nK, dl k i * y i) ^ 2
  rw [qfg] at r1
  --> r1 : ∑ k ∈ range nE, (∑ i ∈ range nE, R1 k i * (ip (a1 i) f + …)) ^ 2 ≤ …
  have e1 : ∑ k ∈ range nP, (∑ i ∈ range nK, dl k i * y i)^2 = ∑ a ∈ range nP, ip (pp a) f^2 := sum_congr rfl fun k h => by
    --> k : ℕ;  h : k ∈ range nP  ⊢ (∑ i ∈ range nK, dl k i * y i) ^ 2 = ip (pp k) f ^ 2
    rw [mem_range] at h; rw [dls (by rw [mem_range, nK]; omega)]; /-> h : k < nP  ⊢ y k ^ 2 = ip (pp k) f ^ 2 -/ simp [y, vv, h]
  have e2 (k) : ∑ i ∈ range nK, RQ k i * y i = ∑ i ∈ range nE, R1 k i * (ip (a1 i) f + ∑ a ∈ range nP, PE a i * ip (pp a) f) := by
    rw [nK, sum_range_add, add_comm]; simp only [mul_add, sum_add_distrib]; congr 1
    --> ⊢ ∑ x ∈ range nE, RQ k (nP + x) * y (nP + x) = ∑ x ∈ range nE, R1 k x * ip (a1 x) f
    · simp [RQ, y, vv]
    --> ⊢ ∑ x ∈ range nP, RQ k x * y x = ∑ x ∈ range nE, R1 k x * ∑ a ∈ range nP, PE a x * ip (pp a) f
    · simp only [mul_sum]; rw [sum_comm]; /-> ⊢ ∑ x ∈ range nP, RQ k x * y x = ∑ y ∈ range nP, ∑ x ∈ range nE, R1 k x * (PE y x * ip (pp y) f) -/ exact sum_congr rfl fun a h => by simp [RQ, y, vv, mem_range.1 h, sum_mul, mul_assoc]
  have e3 (k) : ip (el k) f = ∑ i ∈ range nK, LM k i * y i := ipl vvb b
  simp only [e1, e2] at p; simp only [e3]
  --> p : 0 ≤ … + ∑ x ∈ range nE, (∑ i ∈ range nE, R1 x i * (ip (a1 i) f + ∑ a ∈ range nP, PE a i * ip (pp a) f)) ^ 2 + … - ∑ a ∈ range nP, ip (pp a) f ^ 2
  --> ⊢ ip (fun x => UU x * f x) f ≤ TT f f + (gam + om) * ip f f + ∑ x ∈ range (sz 9), (∑ i ∈ range nK, LM x i * y i) ^ 2
  linarith [mul_le_mul_of_nonneg_left r2 H.g]
def InB (r : Space) (x y z a b c : ℝ) : Prop := |r 0 - x| ≤ a ∧ |r 1 - y| ≤ b ∧ |r 2 - z| ≤ c
lemma dsP (r : Space) (p) : ds r (P p) = (r 0 - pt p 0)^2 + (r 1 - pt p 1)^2 + (r 2 - pt p 2)^2 := dse _ _
section
variable {r : Space} {x y z a b c : ℝ}
lemma InB.rg (h : InB r x y z a b c) (p) : ulo p x y z a b c ≤ ds r (P p) ∧ ds r (P p) ≤ uhi p x y z a b c := by
  have k {r x a : ℝ} (h : |r-x| ≤ a) (p) : max (|x-p|-a) 0^2 ≤ (r-p)^2 ∧ (r-p)^2 ≤ (|x-p|+a)^2 := by
    rw [← sq_abs (r-p)]
    --> ⊢ max (|x - p| - a) 0 ^ 2 ≤ |r - p| ^ 2 ∧ |r - p| ^ 2 ≤ (|x - p| + a) ^ 2
    exact ⟨pow_le_pow_left₀ (le_max_right _ _) (max_le (by linarith [abs_sub_le x r p, abs_sub_comm x r]) (abs_nonneg _)) 2, pow_le_pow_left₀ (abs_nonneg _) (by linarith [abs_sub_le r x p]) 2⟩
  obtain ⟨_, _⟩ := k h.1 (pt p 0); obtain ⟨_, _⟩ := k h.2.1 (pt p 1); obtain ⟨_, _⟩ := k h.2.2 (pt p 2)
  --> left✝² : max (|x - pt p 0| - a) 0 ^ 2 ≤ (r.ofLp 0 - pt p 0) ^ 2
  --> right✝² : (r.ofLp 0 - pt p 0) ^ 2 ≤ (|x - pt p 0| + a) ^ 2
  --> left✝¹ : max (|y - pt p 1| - b) 0 ^ 2 ≤ (r.ofLp 1 - pt p 1) ^ 2
  --> right✝¹ : (r.ofLp 1 - pt p 1) ^ 2 ≤ (|y - pt p 1| + b) ^ 2
  --> left✝ : max (|z - pt p 2| - c) 0 ^ 2 ≤ (r.ofLp 2 - pt p 2) ^ 2
  --> right✝ : (r.ofLp 2 - pt p 2) ^ 2 ≤ (|z - pt p 2| + c) ^ 2
  simp only [ulo, uhi, n3, ← sq, dsP]; /-> ⊢ max (|x - pt p 0| - a) 0 ^ 2 + max (|y - pt p 1| - b) 0 ^ 2 + max (|z - pt p 2| - c) 0 ^ 2 ≤ (r.ofLp 0 - pt p 0) ^ 2 + (r.ofLp 1 - pt p 1) ^ 2 + (r.ofLp 2 - pt p 2) ^ 2 ∧ (r.ofLp 0 - pt p 0) ^ 2 + (r.ofLp 1 - pt p 1) ^ 2 + (r.ofLp 2 - pt p 2) ^ 2 ≤ (|x - pt p 0| + a) ^ 2 + (|y - pt p 1| + b) ^ 2 + (|z - pt p 2| + c) ^ 2 -/ constructor <;> linarith
lemma InB.lin (h : InB r x y z a b c) (n) (p : ℕ → ℕ) (α β F : ℕ → ℝ) (k : ∀ i ∈ range n, α i + β i * (ds r (P (p i)) - umid (p i) x y z) ≤ F i) :
    ∑ i ∈ range n, α i - 2 * (a * |∑ i ∈ range n, β i * (x - pt (p i) 0)| + b * |∑ i ∈ range n, β i * (y - pt (p i) 1)| + c * |∑ i ∈ range n, β i * (z - pt (p i) 2)|) + min (∑ i ∈ range n, β i) 0 * n3 a b c ≤ ∑ i ∈ range n, F i := by
  refine le_trans ?_ (sum_le_sum k)
  --> ⊢ … ≤ ∑ i ∈ range n, (α i + β i * (ds r (P (p i)) - umid (p i) x y z))
  have e (i) : β i * (ds r (P (p i)) - umid (p i) x y z) = 2*(r 0 - x) * (β i * (x - pt (p i) 0)) + 2*(r 1 - y) * (β i * (y - pt (p i) 1)) + 2*(r 2 - z) * (β i * (z - pt (p i) 2)) + (|r 0 - x|^2+|r 1 - y|^2+|r 2 - z|^2) * β i := by
    simp only [dsP, umid, n3, sq_abs]; /-> ⊢ β i * ((r.ofLp 0 - pt (p i) 0) ^ 2 + (r.ofLp 1 - pt (p i) 1) ^ 2 + (r.ofLp 2 - pt (p i) 2) ^ 2 - ((x - pt (p i) 0) * (x - pt (p i) 0) + (y - pt (p i) 1) * (y - pt (p i) 1) + (z - pt (p i) 2) * (z - pt (p i) 2))) = … + ((r.ofLp 0 - x) ^ 2 + (r.ofLp 1 - y) ^ 2 + (r.ofLp 2 - z) ^ 2) * β i -/ ring
  simp only [e, sum_add_distrib, ← mul_sum]
  --> ⊢ … ≤ ∑ i ∈ range n, α i + (2 * (r.ofLp 0 - x) * ∑ i ∈ range n, β i * (x - pt (p i) 0) + 2 * (r.ofLp 1 - y) * ∑ i ∈ range n, β i * (y - pt (p i) 1) + 2 * (r.ofLp 2 - z) * ∑ i ∈ range n, β i * (z - pt (p i) 2) + (|r.ofLp 0 - x| ^ 2 + |r.ofLp 1 - y| ^ 2 + |r.ofLp 2 - z| ^ 2) * ∑ i ∈ range n, β i)
  have l {d a : ℝ} (h : |d| ≤ a) (s) : -(a*|s|) ≤ d*s := neg_le_of_abs_le (by rw [abs_mul]; /-> h✝ : InB r x y z a✝ b c;  d : ℝ;  h : |d| ≤ a;  s : ℝ  ⊢ |d| * |s| ≤ a * |s| -/ gcongr)
  obtain ⟨h1, h2, h3⟩ := h
  --> h1 : |r.ofLp 0 - x| ≤ a;  h2 : |r.ofLp 1 - y| ≤ b;  h3 : |r.ofLp 2 - z| ≤ c
  have q : |r 0 - x|^2+|r 1 - y|^2+|r 2 - z|^2 ≤ n3 a b c := by simp only [n3, ← sq]; /-> ⊢ |r.ofLp 0 - x| ^ 2 + |r.ofLp 1 - y| ^ 2 + |r.ofLp 2 - z| ^ 2 ≤ a ^ 2 + b ^ 2 + c ^ 2 -/ gcongr
  linarith [l h1 (∑ i ∈ range n, β i * (x - pt (p i) 0)), l h2 (∑ i ∈ range n, β i * (y - pt (p i) 1)), l h3 (∑ i ∈ range n, β i * (z - pt (p i) 2)),
    mul_le_mul_of_nonpos_left q (min_le_right (∑ i ∈ range n, β i) 0), mul_le_mul_of_nonneg_left (min_le_left (∑ i ∈ range n, β i) 0) (show 0 ≤ |r 0 - x|^2+|r 1 - y|^2+|r 2 - z|^2 by positivity)]
lemma farle {c v l u : ℝ} (h : 0 < v) (k : l ≤ u) : min c 0 * exp (-l/v) ≤ c * exp (-u/v) :=
  (mul_le_mul_of_nonpos_left (by gcongr) (min_le_right _ _)).trans (mul_le_mul_of_nonneg_right (min_le_left c 0) (exp_pos (-u/v)).le)
lemma slle {c v l u m : ℝ} (h : 0 < v) (k : l ≤ u ∧ u ≤ m) : icpt c v l m (Numerics.slope c v l m) + Numerics.slope c v l m * u ≤ c * exp (-u/v) := by
  unfold icpt Numerics.slope; split_ifs with p
  --> p : 0 < c
  --> ⊢ -(-c * rexp (-((l + m) / 2) / v) / v) * (v + (l + m) / 2) + -c * rexp (-((l + m) / 2) / v) / v * u ≤ c * rexp (-u / v)
  · generalize (l+m)/2 = w
    --> w : ℝ  ⊢ -(-c * rexp (-w / v) / v) * (v + w) + -c * rexp (-w / v) / v * u ≤ c * rexp (-u / v)
    rw [show -u/v = -w/v + (w-u)/v by ring, exp_add, ← mul_assoc]
    --> ⊢ -(-c * rexp (-w / v) / v) * (v + w) + -c * rexp (-w / v) / v * u ≤ c * rexp (-w / v) * rexp ((w - u) / v)
    refine le_of_eq_of_le ?_ (mul_le_mul_of_nonneg_left (add_one_le_exp _) (by positivity))
    --> ⊢ -(-c * rexp (-w / v) / v) * (v + w) + -c * rexp (-w / v) / v * u = c * rexp (-w / v) * ((w - u) / v + 1)
    field_simp; /-> ⊢ v + w + -u = w - u + v -/ ring
  --> p : ¬0 < c
  --> ⊢ c * rexp (-l / v) - c * (rexp (-m / v) - rexp (-l / v)) / (m - l) * l + c * (rexp (-m / v) - rexp (-l / v)) / (m - l) * u ≤ c * rexp (-u / v)
  · rcases (k.1.trans k.2).eq_or_lt with e | e
    --> e : l = m
    · subst e; /-> k : l ≤ u ∧ u ≤ l  ⊢ c * rexp (-l / v) - c * (rexp (-l / v) - rexp (-l / v)) / (l - l) * l + c * (rexp (-l / v) - rexp (-l / v)) / (l - l) * u ≤ c * rexp (-u / v) -/ simp [le_antisymm k.1 k.2]
    --> e : l < m
    have d := sub_pos.2 e
    --> d : 0 < m - l
    have := convexOn_exp.2 (Set.mem_univ (-l/v)) (Set.mem_univ (-m/v)) (div_nonneg (sub_nonneg.2 k.2) d.le) (div_nonneg (sub_nonneg.2 k.1) d.le) (by field_simp; /-> ⊢ m - u + (u - l) = m - l -/ ring)
    --> this : rexp (((m - u) / (m - l)) • (-l / v) + ((u - l) / (m - l)) • (-m / v)) ≤ ((m - u) / (m - l)) • rexp (-l / v) + ((u - l) / (m - l)) • rexp (-m / v)
    simp only [smul_eq_mul] at this
    --> this : rexp ((m - u) / (m - l) * (-l / v) + (u - l) / (m - l) * (-m / v)) ≤ (m - u) / (m - l) * rexp (-l / v) + (u - l) / (m - l) * rexp (-m / v)
    rw [show (m-u)/(m-l) * (-l/v) + (u-l)/(m-l) * (-m/v) = -u/v by field_simp; ring] at this
    --> this : rexp (-u / v) ≤ (m - u) / (m - l) * rexp (-l / v) + (u - l) / (m - l) * rexp (-m / v)
    refine le_of_eq_of_le ?_ (mul_le_mul_of_nonpos_left this (not_lt.1 p))
    --> ⊢ … = c * ((m - u) / (m - l) * rexp (-l / v) + (u - l) / (m - l) * rexp (-m / v))
    field_simp; /-> ⊢ c * (rexp (-(l / v)) * (m - l) - l * (rexp (-(m / v)) - rexp (-(l / v))) + (rexp (-(m / v)) - rexp (-(l / v))) * u) = c * (rexp (-(l / v)) * (m - u) + rexp (-(m / v)) * (u - l)) -/ ring
def GB (t : ℕ) (r : Space) := blim t ≤ ∑ i ∈ range nB, bc t i * exp (-ds r (P (gp 1 i)) / gv 1 i)
lemma if0 {p : Prop} {_ : Decidable p} (h : (if p then 0 else 1 : ℕ) = 0) : p := by simpa using h
lemma lfB {t} (h : InB r x y z a b c) (k : leafB t x y z a b c = 0) : GB t r := by
  unfold leafB at k; extract_lets nr be gr at k
  --> nr : ℕ → ℕ;  be : ℕ → ℝ;  gr : ℕ → ℝ → ℝ
  --> k : (if blim t ≤ (∑ a_1 ∈ range nB, if nr a_1 = 0 then farv t a_1 else icpt (bc t a_1) (gv 1 a_1) (ulo (gp 1 a_1) x y z a b c) (uhi (gp 1 a_1) x y z a b c) (be a_1) + be a_1 * umid (gp 1 a_1) x y z) - 2 * (a * gr 0 x + b * gr 1 y + c * gr 2 z) + min (∑ a ∈ range nB, be a) 0 * n3 a b c then 0 else 1) = 0
  have k := if0 k
  --> k : blim t ≤ (∑ a_1 ∈ range nB, if nr a_1 = 0 then farv t a_1 else icpt (bc t a_1) (gv 1 a_1) (ulo (gp 1 a_1) x y z a b c) (uhi (gp 1 a_1) x y z a b c) (be a_1) + be a_1 * umid (gp 1 a_1) x y z) - 2 * (a * gr 0 x + b * gr 1 y + c * gr 2 z) + min (∑ a ∈ range nB, be a) 0 * n3 a b c
  have e (i) (w : ℝ) : (if nr i = 0 then 0 else be i * w) = be i * w := by by_cases q : nr i = 0 <;> simp only [be, q, if_true, if_false, zero_mul]
  simp only [gr, e] at k
  --> k : blim t ≤ … - 2 * (a * |∑ x_1 ∈ range nB, be x_1 * (x - pt (gp 1 x_1) 0)| + b * |∑ x ∈ range nB, be x * (y - pt (gp 1 x) 1)| + c * |∑ x ∈ range nB, be x * (z - pt (gp 1 x) 2)|) + …
  refine k.trans (h.lin nB (gp 1) _ be _ fun i _ => ?_)
  --> i : ℕ;  x✝ : i ∈ range nB
  --> ⊢ (if nr i = 0 then farv t i else icpt (bc t i) (gv 1 i) (ulo (gp 1 i) x y z a b c) (uhi (gp 1 i) x y z a b c) (be i) + be i * umid (gp 1 i) x y z) + be i * (ds r (P (gp 1 i)) - umid (gp 1 i) x y z) ≤ bc t i * rexp (-ds r (P (gp 1 i)) / gv 1 i)
  by_cases q : nr i = 0 <;> simp only [be, q, if_true, if_false, zero_mul, add_zero]
  --> q : nr i = 0  ⊢ farv t i ≤ bc t i * rexp (-ds r (P (gp 1 i)) / gv 1 i)
  · exact farle (gv0 _ _) ((if0 q).trans (h.rg _).1)
  --> q : ¬nr i = 0
  --> ⊢ icpt (bc t i) (gv 1 i) (ulo (gp 1 i) x y z a b c) (uhi (gp 1 i) x y z a b c) (Numerics.slope (bc t i) (gv 1 i) (ulo (gp 1 i) x y z a b c) (uhi (gp 1 i) x y z a b c)) + Numerics.slope (bc t i) (gv 1 i) (ulo (gp 1 i) x y z a b c) (uhi (gp 1 i) x y z a b c) * umid (gp 1 i) x y z + Numerics.slope (bc t i) (gv 1 i) (ulo (gp 1 i) x y z a b c) (uhi (gp 1 i) x y z a b c) * … ≤ …
  · linarith [slle (c := bc t i) (gv0 1 i) (h.rg (gp 1 i))]
structure Gd (f : ℝ → ℝ) : Prop where
  c : ConvexOn ℝ Set.univ f
  a : Antitone f
  p : ∀ u, 0 ≤ f u
lemma Gd0 : Gd fun _ => 0 := ⟨convexOn_const _ convex_univ, antitone_const, by simp⟩
lemma Gd.add {f g} (h : Gd f) (k : Gd g) : Gd fun u => f u + g u := ⟨h.c.add k.c, h.a.add k.a, fun u => add_nonneg (h.p u) (k.p u)⟩
lemma Gd.sum {n} {f : ℕ → ℝ → ℝ} (h : ∀ i, Gd (f i)) : Gd fun u => ∑ i ∈ range n, f i u := by
  induction n with
  --> ⊢ Gd fun u => ∑ i ∈ range 0, f i u
  | zero => exact Gd0
  --> ih : Gd fun u => ∑ i ∈ range n, f i u  ⊢ Gd fun u => ∑ i ∈ range (n + 1), f i u
  | succ n ih => simp only [sum_range_succ]; /-> ⊢ Gd fun u => ∑ i ∈ range n, f i u + f n u -/ exact ih.add (h n)
lemma Gd.it {p : Prop} {_ : Decidable p} {f} (h : p → Gd f) : Gd fun u => if p then f u else 0 := by
  by_cases q : p <;> simp only [q, if_true, if_false]; /-> q : p  ⊢ Gd fun u => f u -/ exacts [h q, Gd0]
lemma Gd.cm {f} (h : Gd f) (p : 0 < c) : Gd fun u => c * f u := ⟨h.c.smul p.le, h.a.const_mul p.le, fun u => mul_nonneg p.le (h.p u)⟩
lemma sv0 (l k) : 0 < sv l k := by unfold sv; /-> ⊢ 0 < rexp (lev l) / (↑k + 2) -/ positivity
lemma v00 : 0 < v0 := by norm_num [v0]
lemma HfG (s a l) : Gd (Hf s a l) := by
  have p {c v} (h : 0 < v) : Gd (ppot c v) := .it (Gd.cm ⟨potcv h, fun _ _ => potle h, fun _ => (pot0 h _).le⟩)
  have q {c v} (h : 0 < v) : Gd (phk c v) := .it (Gd.cm ⟨hkcv h, fun _ _ => hkle h, fun _ => (hk0 h _).le⟩)
  exact .add (.add (.sum fun i => .it fun _ => .sum fun k => p (add_pos (sv0 _ _) (gv0 _ _))) (.sum fun i => .it fun _ => q (gv0 _ _))) (p v00)
lemma cvcell {f g} (hf : Gd f) (hg : Gd g) {l m u} (h : l ≤ u) (k : u ≤ m) (b : ℝ) :
    min (f l - g l - b*l) (f m - g m - b*m) - (f l + f m - 2 * f ((l+m)/2)) + b*u ≤ f u - g u := by
  obtain ⟨s, t, s0, t0, e, rfl⟩ := Icc_subset_segment (𝕜 := ℝ) ⟨h, k⟩
  --> s t : ℝ;  s0 : 0 ≤ s;  t0 : 0 ≤ t;  e : s + t = 1;  h : l ≤ s • l + t • m;  k : s • l + t • m ≤ m
  --> ⊢ … + b * (s • l + t • m) ≤ f (s • l + t • m) - g (s • l + t • m)
  clear h k
  wlog o : s ≤ t generalizing l m s t
  --> this : ∀ {l m : ℝ} (s t : ℝ), 0 ≤ s → 0 ≤ t → s + t = 1 → s ≤ t → min (f l - g l - b * l) (f m - g m - b * m) - (f l + f m - 2 * f ((l + m) / 2)) + b * (s • l + t • m) ≤ f (s • l + t • m) - g (s • l + t • m)
  --> o : ¬s ≤ t
  · have := @this m l t s t0 s0 (by linarith) (by linarith)
    --> this : min (f m - g m - b * m) (f l - g l - b * l) - (f m + f l - 2 * f ((m + l) / 2)) + b * (t • m + s • l) ≤ f (t • m + s • l) - g (t • m + s • l)
    rwa [min_comm, add_comm m, add_comm (f m), add_comm (t • m)] at this
  --> o : s ≤ t
  have C {f} (h : Gd f) (x y : ℝ) {s t : ℝ} (a : 0 ≤ s) (b : 0 ≤ t) (e : s+t=1) : f (s*x+t*y) ≤ s*f x+t*f y := h.c.2 trivial trivial a b e
  have tp : 0 < t := by linarith
  have c1 := C hg l m s0 t0 e
  --> c1 : g (s * l + t * m) ≤ s * g l + t * g m
  have c2 := C hf l m (s := 1/2) (t := 1/2) (by norm_num) (by norm_num) (by norm_num)
  --> c2 : f (1 / 2 * l + 1 / 2 * m) ≤ 1 / 2 * f l + 1 / 2 * f m
  obtain rfl : s = 1-t := by linarith
  --> ⊢ … + b * ((1 - t) • l + t • m) ≤ f ((1 - t) • l + t • m) - g ((1 - t) • l + t • m)
  have c3 := C hf l ((1-t)*l+t*m) (s := (2*t-1)/(2*t)) (t := 1/(2*t)) (div_nonneg (by linarith) (by linarith)) (by positivity) (by field_simp; /-> ⊢ 2 * t - 1 + 1 = 2 * t -/ ring)
  --> c3 : f ((2 * t - 1) / (2 * t) * l + 1 / (2 * t) * ((1 - t) * l + t * m)) ≤ (2 * t - 1) / (2 * t) * f l + 1 / (2 * t) * f ((1 - t) * l + t * m)
  rw [show (2*t-1)/(2*t)*l + 1/(2*t)*((1-t)*l+t*m) = (l+m)/2 by field_simp; ring, div_mul_eq_mul_div, div_mul_eq_mul_div, ← add_div, le_div_iff₀ (by positivity)] at c3
  --> c3 : f ((l + m) / 2) * (2 * t) ≤ (2 * t - 1) * f l + 1 * f ((1 - t) * l + t * m)
  rw [show 1/2*l+1/2*m = (l+m)/2 by ring] at c2
  --> c2 : f ((l + m) / 2) ≤ 1 / 2 * f l + 1 / 2 * f m
  simp only [smul_eq_mul]
  --> ⊢ … + b * ((1 - t) * l + t * m) ≤ f ((1 - t) * l + t * m) - g ((1 - t) * l + t * m)
  linarith [mul_le_mul_of_nonneg_left c2 s0, mul_le_mul_of_nonneg_left (min_le_left (f l - g l - b*l) (f m - g m - b*m)) s0, mul_le_mul_of_nonneg_left (min_le_right (f l - g l - b*l) (f m - g m - b*m)) t0]
lemma scanle (a l b i n) {u} (g : i+n < glen a) (h : ug a i ≤ u) (k : u ≤ ug a (i+n+1)) : scan a l b i n + b*u ≤ Hf 1 a l u - Hf (-1) a l u := by
  have C {i} (g : i < glen a) (h : ug a i ≤ u) (k : u ≤ ug a (i+1)) : cell a l b i + b*u ≤ Hf 1 a l u - Hf (-1) a l u := by
    simp only [cell, HR, HE, HP, if_pos g, if_pos g.le, if_pos (show i+1 ≤ glen a from g)]
    --> ⊢ min (Hf 1 a l (ug a i) - Hf (-1) a l (ug a i) - b * ug a i) (Hf 1 a l (ug a (i + 1)) - Hf (-1) a l (ug a (i + 1)) - b * ug a (i + 1)) - (Hf 1 a l (ug a i) + Hf 1 a l (ug a (i + 1)) - 2 * Hf 1 a l ((ug a i + ug a (i + 1)) / 2)) + b * u ≤ Hf 1 a l u - Hf (-1) a l u
    exact cvcell (HfG 1 a l) (HfG (-1) a l) h k b
  induction n with
  --> g : i + 0 < glen a;  k : u ≤ ug a (i + 0 + 1)  ⊢ scan a l b i 0 + b * u ≤ Hf 1 a l u - Hf (-1) a l u
  | zero => rw [scan, if_pos rfl]; /-> ⊢ cell a l b i + b * u ≤ Hf 1 a l u - Hf (-1) a l u -/ exact C (by omega) h k
  | succ n ih =>
    --> ih : i + n < glen a → u ≤ ug a (i + n + 1) → scan a l b i n + b * u ≤ Hf 1 a l u - Hf (-1) a l u
    --> g : i + (n + 1) < glen a;  k : u ≤ ug a (i + (n + 1) + 1)
    --> ⊢ scan a l b i (n + 1) + b * u ≤ Hf 1 a l u - Hf (-1) a l u
    rw [scan, if_neg (by omega), Nat.add_sub_cancel, ← min_add_add_right]
    --> ⊢ min (scan a l b i n + b * u) (cell a l b (i + (n + 1)) + b * u) ≤ Hf 1 a l u - Hf (-1) a l u
    rcases le_total u (ug a (i+n+1)) with q | q
    --> q : u ≤ ug a (i + n + 1)
    exacts [min_le_of_left_le (ih (by omega) q), min_le_of_right_le (C g q k)]
def GA' (r : Space) := ∃ l, c0 + se l ≤ ∑ a ∈ range nS, (Hf 1 a l (ds r (P a)) - Hf (-1) a l (ds r (P a)))
lemma lfA {l} (h : InB r x y z a b c) (k : leafA l x y z a b c = 0) : GA' r := by
  unfold leafA at k; extract_lets i0 ni be at k
  --> i0 ni : ℕ → ℕ;  be : ℕ → ℝ
  obtain ⟨k1, k2⟩ := if0 k
  --> k1 : (∑ a_1 ∈ range nS, if i0 a_1 + ni a_1 < glen a_1 ∧ (ug a_1 (i0 a_1) ≤ 0 ∨ ug a_1 (i0 a_1) ≤ ulo a_1 x y z a b c) ∧ uhi a_1 x y z a b c ≤ ug a_1 (i0 a_1 + ni a_1 + 1) then 0 else 1) = 0
  --> k2 : c0 + se l ≤ ∑ a ∈ range nS, (scan a l (be a) (i0 a) (ni a) + be a * umid a x y z) - 2 * (a * |∑ a ∈ range nS, be a * (x - pt a 0)| + b * |∑ a ∈ range nS, be a * (y - pt a 1)| + c * |∑ a ∈ range nS, be a * (z - pt a 2)|) + min (∑ a ∈ range nS, be a) 0 * n3 a b c
  refine ⟨l, k2.trans (h.lin nS (fun i => i) _ be _ fun i hi => ?_)⟩
  --> i : ℕ;  hi : i ∈ range nS
  --> ⊢ scan i l (be i) (i0 i) (ni i) + be i * umid i x y z + be i * (ds r (P i) - umid i x y z) ≤ Hf 1 i l (ds r (P i)) - Hf (-1) i l (ds r (P i))
  obtain ⟨g, p, q⟩ := if0 (sum_eq_zero_iff.1 k1 i hi)
  --> g : i0 i + ni i < glen i;  p : ug i (i0 i) ≤ 0 ∨ ug i (i0 i) ≤ ulo i x y z a b c
  --> q : uhi i x y z a b c ≤ ug i (i0 i + ni i + 1)
  linarith [scanle i l (be i) (i0 i) (ni i) g (p.elim (·.trans (ds0 r (P i))) (·.trans (h.rg i).1)) ((h.rg i).2.trans q)]
lemma treeok (t n i) (h : InB r x y z a b c) (k : ∀ w < 8, tree t i x y z a b c w n = 0) : if t < 2 then GB t r else GA' r := by
  have S {r x a : ℝ} (h : |r-x| ≤ a) : |r-(x-a/2)| ≤ a/2 ∨ |r-(x+a/2)| ≤ a/2 := by
    simp only [abs_le] at *; /-> h : -a ≤ r - x ∧ r - x ≤ a  ⊢ -(a / 2) ≤ r - (x - a / 2) ∧ r - (x - a / 2) ≤ a / 2 ∨ -(a / 2) ≤ r - (x + a / 2) ∧ r - (x + a / 2) ≤ a / 2 -/ rcases le_total r x with q | q <;> [left; right] <;> constructor <;> linarith
  induction n generalizing i x y z a b c with
  --> k : ∀ w < 8, tree t i x y z a b c w 0 = 0
  | zero => have := k 0 (by omega); rw [tree] at this; simp at this
  | succ n ih =>
    --> ih : ∀ {x y z a b c : ℝ} (i : ℕ), InB r x y z a b c → (∀ w < 8, tree t i x y z a b c w n = 0) → if t < 2 then GB t r else GA' r
    --> k : ∀ w < 8, tree t i x y z a b c w (n + 1) = 0
    conv at k => intro w hw; rw [tree, if_neg (Nat.succ_ne_zero n), Nat.add_sub_cancel]
    by_cases c0 : child i = 0
    --> c0 : child i = 0
    · have := k (i%8) (by omega); rw [if_pos c0, if_pos rfl] at this
      --> this : (if t < 2 then leafB t x y z a b c else leafA (info i) x y z a b c) = 0
      split_ifs at this ⊢; /-> h✝ : t < 2;  this : leafB t x y z a b c = 0  ⊢ GB t r -/ exacts [lfB h this, lfA h this]
    --> c0 : ¬child i = 0
    simp only [if_neg c0] at k
    --> k : ∀ w < 8, (if info i = 0 then tree t (child i) (x - a / 2) y z (a / 2) b c w n + tree t (child i + 1) (x + a / 2) y z (a / 2) b c w n else if info i = 1 then tree t (child i) x (y - b / 2) z a (b / 2) c w n + tree t (child i + 1) x (y + b / 2) z a (b / 2) c w n else tree t (child i) x y (z - c / 2) a b (c / 2) w n + tree t (child i + 1) x y (z + c / 2) a b (c / 2) w n) = 0
    obtain ⟨h1, h2, h3⟩ := h
    --> h1 : |r.ofLp 0 - x| ≤ a;  h2 : |r.ofLp 1 - y| ≤ b;  h3 : |r.ofLp 2 - z| ≤ c
    by_cases i0 : info i = 0
    --> i0 : info i = 0
    · simp only [if_pos i0, Nat.add_eq_zero_iff] at k
      --> k : ∀ w < 8, … = 0 ∧ … = 0
      exact (S h1).elim (fun q => ih _ ⟨q, h2, h3⟩ fun w h => (k w h).1) (fun q => ih _ ⟨q, h2, h3⟩ fun w h => (k w h).2)
    --> i0 : ¬info i = 0
    by_cases i1 : info i = 1
    --> i1 : info i = 1
    · simp only [if_neg i0, if_pos i1, Nat.add_eq_zero_iff] at k
      --> k : ∀ w < 8, … = 0 ∧ … = 0
      exact (S h2).elim (fun q => ih _ ⟨h1, q, h3⟩ fun w h => (k w h).1) (fun q => ih _ ⟨h1, q, h3⟩ fun w h => (k w h).2)
    --> i1 : ¬info i = 1
    · simp only [if_neg i0, if_neg i1, Nat.add_eq_zero_iff] at k
      --> k : ∀ w < 8, … = 0 ∧ … = 0
      exact (S h3).elim (fun q => ih _ ⟨h1, h2, q⟩ fun w h => (k w h).1) (fun q => ih _ ⟨h1, h2, q⟩ fun w h => (k w h).2)
lemma outle (h : ¬InB r 0 0 0 1048576 1048576 1048576) (p) : uout p ≤ ds r (P p) := by
  refine pow_le_pow_left₀ (le_max_right _ _) (max_le ?_ (norm_nonneg _)) 2
  --> ⊢ 1048576 - (|pt p 0| + |pt p 1| + |pt p 2|) ≤ ‖r - P p‖
  have l (k : Fin 3) : |r k| ≤ ‖r - P p‖ + |pt p k| := by
    have : |r k - pt p k| ≤ ‖r - P p‖ := PiLp.norm_apply_le (r - P p) k
    linarith [abs_sub_abs_le_abs_sub (r k) (pt p k)]
  contrapose! h
  --> h : ‖r - P p‖ < 1048576 - (|pt p 0| + |pt p 1| + |pt p 2|)  ⊢ InB r 0 0 0 1048576 1048576 1048576
  have l0 := l 0; have l1 := l 1; have l2 := l 2
  --> l0 : |r.ofLp 0| ≤ ‖r - P p‖ + |pt p ↑0|;  l1 : |r.ofLp 1| ≤ ‖r - P p‖ + |pt p ↑1|
  --> l2 : |r.ofLp 2| ≤ ‖r - P p‖ + |pt p ↑2|
  simp only [InB, sub_zero, Fin.val_zero, Fin.val_one, Fin.val_two] at *
  --> l0 : |r.ofLp 0| ≤ ‖r - P p‖ + |pt p 0|;  l1 : |r.ofLp 1| ≤ ‖r - P p‖ + |pt p 1|
  --> l2 : |r.ofLp 2| ≤ ‖r - P p‖ + |pt p 2|
  --> ⊢ |r.ofLp 0| ≤ 1048576 ∧ |r.ofLp 1| ≤ 1048576 ∧ |r.ofLp 2| ≤ 1048576
  refine ⟨?_, ?_, ?_⟩ <;> linarith [abs_nonneg (pt p 0), abs_nonneg (pt p 1), abs_nonneg (pt p 2)]
end
structure F2 : Prop where
  u : nU ≤ nB
  s : 6 ≤ nS
  g : (∀ i < nU, gp 1 i < nS) ∧ ∀ i < nC, gp 3 i < nS
  o1 : c0 + se 0 ≤ -∑ a ∈ range nS, Hf (-1) a 0 (uout a)
  o2 : ∀ t < 2, blim t ≤ ∑ i ∈ range nB, min (bc t i) 0 * exp (-uout (gp 1 i) / gv 1 i)
  t : ∀ t < 3, ∀ w < 8, tree t (root t) 0 0 0 1048576 1048576 1048576 w 200 = 0
lemma allB (H : F2) (t) (h : t < 2) (r) : GB t r := by
  by_cases q : InB r 0 0 0 1048576 1048576 1048576
  --> q : InB r 0 0 0 1048576 1048576 1048576
  · simpa only [if_pos h] using treeok _ _ _ q (H.t t (by omega))
  --> q : ¬InB r 0 0 0 1048576 1048576 1048576
  · exact (H.o2 t h).trans (sum_le_sum fun i _ => farle (gv0 _ _) (outle q _))
lemma gge (i r) : hk (gv 1 i) 0 * exp (-ds r (P (gp 1 i)) / gv 1 i) = gg 1 i r := by simp [gg, G, hke, div_eq_inv_mul]
lemma F2.w1 (H : F2) (x) : UU x ≤ lc (range nB) (fun i => |wd i|) (gg 1) x + om := by
  have := allB H 0 (by omega) x
  --> this : GB 0 x
  simp only [GB, blim, bc, mul_assoc, gge, if_true] at this
  --> this : -om ≤ ∑ x_1 ∈ range nB, (|wd x_1| - if x_1 < nU then uc x_1 else 0) * gg 1 x_1 x
  simp only [sub_mul, sum_sub_distrib, ite_mul, zero_mul, ← sum_filter] at this
  --> this : -om ≤ ∑ x_1 ∈ range nB, |wd x_1| * gg 1 x_1 x - ∑ a ∈ range nB with a < nU, uc a * gg 1 a x
  rw [show filter (· < nU) (range nB) = range nU by have := H.u; ext; simp; omega] at this
  --> this : -om ≤ ∑ x_1 ∈ range nB, |wd x_1| * gg 1 x_1 x - ∑ a ∈ range nU, uc a * gg 1 a x
  simp only [UU, lc]; /-> ⊢ ∑ i ∈ range nU, uc i * gg 1 i x ≤ ∑ x_1 ∈ range nB, |wd x_1| * gg 1 x_1 x + om -/ linarith
lemma F2.w2 (H : F2) (x) : lc (range nB) (fun i => |wd i| * gv 1 i) (gg 1) x ≤ kap := by
  have := allB H 1 (by omega) x
  --> this : GB 1 x
  simp only [GB, blim, bc, mul_assoc, gge] at this
  --> this : (if 1 = 0 then -om else -kap) ≤ ∑ i ∈ range nB, (if 1 = 0 then |wd i| - if i < nU then uc i else 0 else -(|wd i| * gv 1 i)) * gg 1 i x
  simpa [lc] using this
def Phi (l : ℕ) (r : Space) := ∑ i ∈ range nC, ∑ k ∈ range 4, sc i * cs k * pot (sv l k + gv 3 i) (ds r (P (gp 3 i)))
lemma allA (H : F2) (r) : ∃ l, c0 + se l + ∑ a ∈ range 6, ZZ a * pot v0 (ds r (P a)) ≤ Phi l r + tau * UU r := by
  obtain ⟨l, h⟩ : GA' r := by
    by_cases q : InB r 0 0 0 1048576 1048576 1048576
    --> q : InB r 0 0 0 1048576 1048576 1048576
    · simpa using treeok _ _ _ q (H.t 2 (by omega))
    --> q : ¬InB r 0 0 0 1048576 1048576 1048576
    · refine ⟨0, H.o1.trans ?_⟩
      --> ⊢ -∑ a ∈ range nS, Hf (-1) a 0 (uout a) ≤ ∑ a ∈ range nS, (Hf 1 a 0 (ds r (P a)) - Hf (-1) a 0 (ds r (P a)))
      rw [← sum_neg_distrib]; /-> ⊢ ∑ x ∈ range nS, -Hf (-1) x 0 (uout x) ≤ ∑ a ∈ range nS, (Hf 1 a 0 (ds r (P a)) - Hf (-1) a 0 (ds r (P a))) -/ exact sum_le_sum fun a _ => by linarith [(HfG 1 a 0).p (ds r (P a)), (HfG (-1) a 0).a (outle q a)]
  have p (c w : ℝ) : (if 0 < 1*c then 1*c*w else 0) = (if 0 < -1*c then -1*c*w else 0) + c*w := by
    rcases lt_trichotomy c 0 with h | h | h
    --> h : c < 0
    · simp [h, h.not_gt]
    --> h : c = 0
    · simp [h]
    --> h : 0 < c
    · simp [h, h.not_gt]
  have p1 (c v u) : ppot (1*c) v u = ppot (-1*c) v u + c * pot v u := p _ _
  have p2 (c v u) : phk (1*c) v u = phk (-1*c) v u + c * hk v u := p _ _
  have S {n f} (h : ∀ i < n, gp f i < nS) (F : ℕ → ℕ → ℝ) : ∑ a ∈ range nS, ∑ i ∈ range n, (if gp f i = a then F a i else 0) = ∑ i ∈ range n, F (gp f i) i := by
    rw [sum_comm]; /-> ⊢ (∑ y ∈ range n, ∑ x ∈ range nS, if gp f y = x then F x y else 0) = ∑ i ∈ range n, F (gp f i) i -/ exact sum_congr rfl fun i k => by simp [h i (mem_range.1 k)]
  simp only [Hf, p1, p2, sum_sub_distrib, sum_add_distrib, S H.g.1, S H.g.2] at h
  have z : ∑ a ∈ range nS, -(ZZ a : ℝ) * pot v0 (ds r (P a)) = -∑ a ∈ range 6, ZZ a * pot v0 (ds r (P a)) := by
    simp only [neg_mul, sum_neg_distrib, neg_inj]
    --> ⊢ ∑ x ∈ range nS, ↑(ZZ x) * pot v0 (ds r (P x)) = ∑ a ∈ range 6, ↑(ZZ a) * pot v0 (ds r (P a))
    refine (sum_subset (range_mono H.s) fun a _ k => ?_).symm
    --> a : ℕ;  x✝ : a ∈ range nS;  k : a ∉ range 6  ⊢ ↑(ZZ a) * pot v0 (ds r (P a)) = 0
    rw [mem_range] at k
    --> k : ¬a < 6
    simp [show ZZ a = 0 by unfold ZZ; /-> ⊢ (if a = 0 then 3 else if a = 1 then 7 else if a = 2 then 14 else if a < 6 then 1 else 0) = 0 -/ split_ifs <;> omega]
  use l; simp only [Phi, UU, lc, gg, G, mul_sum, ← mul_assoc]; /-> ⊢ … ≤ ∑ i ∈ range nC, ∑ k ∈ range 4, sc i * cs k * pot (sv l k + gv 3 i) (ds r (P (gp 3 i))) + ∑ x ∈ range nU, tau * uc x * hk (gv 1 x) (ds r (P (gp 1 x))) -/ linarith
lemma cs1 (h : 0 < cn) : ∑ k ∈ range 4, cs k = 1 := by simp only [cs, ← sum_div]; /-> ⊢ (∑ i ∈ range 4, cr i) / cn = 1 -/ exact div_self h.ne'
lemma smpos (h : 0 < cn) (l) {u} (hu : 0 ≤ u) : 0 ≤ ∑ k ∈ range 4, cs k * hk (sv l k) u ∧ 0 ≤ ∑ k ∈ range 4, sv l k * (cs k * hk (sv l k) u) := by
  have v := exp_pos (lev l)
  --> v : 0 < rexp (lev l)
  simp only [sv]; generalize exp (lev l) = w at v
  --> w : ℝ;  v : 0 < w
  --> ⊢ 0 ≤ ∑ k ∈ range 4, cs k * hk (w / (↑k + 2)) u ∧ 0 ≤ ∑ k ∈ range 4, w / (↑k + 2) * (cs k * hk (w / (↑k + 2)) u)
  have g0 := exp_pos (-u/w)
  --> g0 : 0 < rexp (-u / w)
  have g1 : 0 ≤ 1 - exp (-u/w) := by rw [sub_nonneg, exp_le_one_iff, neg_div, neg_nonpos]; /-> ⊢ 0 ≤ u / w -/ positivity
  have e (k : ℕ) : cs k * hk (w/(k+2)) u = (if k = 0 then 32 else if k = 1 then -96 else if k = 2 then 96 else -31) * exp (-u/w)^(k+2) * (1/(cn*(π*w*√(π*w)))) := by
    rw [cs, cr, hke, ← exp_nat_mul, show -u/(w/(k+2)) = (k+2:ℕ) * (-u/w) by push_cast; field_simp, ← mul_div_assoc π, sqrt_div (by positivity)]
    --> ⊢ … / ((↑k + 2) * √(↑k + 2)) / cn * (rexp (↑(k + 2) * (-u / w)) / (π * w / (↑k + 2) * (√(π * w) / √(↑k + 2)))) = (if k = 0 then 32 else if k = 1 then -96 else if k = 2 then 96 else -31) * rexp (↑(k + 2) * (-u / w)) * (1 / (cn * (π * w * √(π * w))))
    field_simp
  simp only [e]
  --> ⊢ 0 ≤ ∑ x ∈ range 4, (if x = 0 then 32 else if x = 1 then -96 else if x = 2 then 96 else -31) * rexp (-u / w) ^ (x + 2) * (1 / (cn * (π * w * √(π * w)))) ∧ 0 ≤ ∑ x ∈ range 4, w / (↑x + 2) * ((if x = 0 then 32 else if x = 1 then -96 else if x = 2 then 96 else -31) * rexp (-u / w) ^ (x + 2) * (1 / (cn * (π * w * √(π * w)))))
  have c : 0 < 1/(cn*(π*w*√(π*w))) := by positivity
  generalize 1/(cn*(π*w*√(π*w))) = C at c
  --> C : ℝ;  c : 0 < C  ⊢ 0 ≤ ∑ x ∈ range 4, … * C ∧ 0 ≤ ∑ x ∈ range 4, w / (↑x + 2) * (… * C)
  generalize exp (-u/w) = g at g0 g1
  --> g : ℝ;  g0 : 0 < g;  g1 : 0 ≤ 1 - g
  --> ⊢ 0 ≤ ∑ x ∈ range 4, … * g ^ (x + 2) * C ∧ 0 ≤ ∑ x ∈ range 4, w / (↑x + 2) * (… * g ^ (x + 2) * C)
  constructor
  --> ⊢ 0 ≤ ∑ x ∈ range 4, (if x = 0 then 32 else if x = 1 then -96 else if x = 2 then 96 else -31) * g ^ (x + 2) * C
  · refine le_of_le_of_eq (b := C*g^2*(32*(1-g)^3+g^3)) (by positivity) ?_
    --> ⊢ C * g ^ 2 * (32 * (1 - g) ^ 3 + g ^ 3) = …
    norm_num [sum_range_succ]; /-> ⊢ … = 32 * g ^ 2 * C + -(96 * g ^ 3 * C) + 96 * g ^ 4 * C + -(31 * g ^ 5 * C) -/ ring
  --> ⊢ 0 ≤ ∑ x ∈ range 4, w / (↑x + 2) * ((if x = 0 then 32 else if x = 1 then -96 else if x = 2 then 96 else -31) * g ^ (x + 2) * C)
  · refine le_of_le_of_eq (b := w*C*g^2*(16*(1-g)^3+16*(1-g)^2*g+8*(1-g)*g^2+9/5*g^3)) (by positivity) ?_
    --> ⊢ w * C * g ^ 2 * (16 * (1 - g) ^ 3 + 16 * (1 - g) ^ 2 * g + 8 * (1 - g) * g ^ 2 + 9 / 5 * g ^ 3) = …
    norm_num [sum_range_succ]; /-> ⊢ … = w / 2 * (32 * g ^ 2 * C) + -(w / 3 * (96 * g ^ 3 * C)) + w / 4 * (96 * g ^ 4 * C) + -(w / 5 * (31 * g ^ 5 * C)) -/ ring
lemma smle (h : 0 < cn) (l) {x y : Space} (n : x ≠ y) : ∑ k ∈ range 4, cs k * pot (sv l k) (ds x y) ≤ 1/‖x-y‖ := by
  have p : 0 < ds x y := pow_pos (norm_pos_iff.2 (sub_ne_zero.2 n)) 2
  have : 0 ≤ ∑ k ∈ range 4, cs k * (1/√(ds x y) - pot (sv l k) (ds x y)) := by
    simp only [invsub (sv0 l _) p, ← integral_const_mul]
    --> ⊢ 0 ≤ ∑ x_1 ∈ range 4, ∫ (a : ℝ) in Set.Ioi 1, cs x_1 * (2 * π * sv l x_1 * hk (sv l x_1) (ds x y * a ^ 2))
    rw [← integral_finset_sum _ fun k _ => (((hkI (sv0 l k) p).const_mul _).const_mul _).integrableOn]
    --> ⊢ 0 ≤ ∫ (a : ℝ) in Set.Ioi 1, ∑ i ∈ range 4, cs i * (2 * π * sv l i * hk (sv l i) (ds x y * a ^ 2))
    refine integral_nonneg fun t => (mul_nonneg two_pi_pos.le (smpos h l (u := ds x y * t^2) (by positivity)).2).trans_eq ?_
    --> t : ℝ
    --> ⊢ 2 * π * ∑ k ∈ range 4, sv l k * (cs k * hk (sv l k) (ds x y * t ^ 2)) = ∑ i ∈ range 4, cs i * (2 * π * sv l i * hk (sv l i) (ds x y * t ^ 2))
    simp only [mul_sum]; /-> ⊢ ∑ i ∈ range 4, 2 * π * (sv l i * (cs i * hk (sv l i) (ds x y * t ^ 2))) = … -/ scr
  simp only [mul_sub, sum_sub_distrib, ← sum_mul, cs1 h, show √(ds x y) = ‖x-y‖ from sqrt_sq (norm_nonneg _)] at this; /-> this : 0 ≤ 1 * (1 / ‖x - y‖) - ∑ x_1 ∈ range 4, cs x_1 * pot (sv l x_1) (ds x y) -/ linarith
def WW (l m : ℕ) (x y : Space) := ∑ k ∈ range 4, ∑ j ∈ range 4, cs k * pot (sv l k + sv m j) (ds x y) * cs j
lemma WWle (h : 0 < cn) (l m) {x y : Space} (n : x ≠ y) : WW l m x y ≤ 1/‖x-y‖ := by
  refine le_trans ?_ (smle h l n)
  --> ⊢ WW l m x y ≤ ∑ k ∈ range 4, cs k * pot (sv l k) (ds x y)
  have i1 (k j) (_ : j ∈ range 4) := ((GpotI (sv0 l k) (sv0 m j) x y).const_mul (cs k)).mul_const (cs j)
  --> i1 : ∀ (k j : ℕ), j ∈ range 4 → Integrable (fun x_2 => cs k * (G (sv l k) x x_2 * pot (sv m j) (ds x_2 y)) * cs j) volume
  have i2 (k) (_ : k ∈ range 4) := integrable_finset_sum _ (i1 k)
  --> i2 : ∀ k ∈ range 4, Integrable (fun a => ∑ i ∈ range 4, cs k * (G (sv l k) x a * pot (sv m i) (ds a y)) * cs i) volume
  have i3 (k) (_ : k ∈ range 4) := (GinvI (sv0 l k) x y).const_mul (cs k)
  --> i3 : ∀ k ∈ range 4, Integrable (fun x_2 => cs k * (G (sv l k) x x_2 * (1 / ‖x_2 - y‖))) volume
  have := integral_mono_ae (integrable_finset_sum _ i2) (integrable_finset_sum _ i3) (by
    --> ⊢ (fun a => ∑ i ∈ range 4, ∑ i_1 ∈ range 4, cs i * (G (sv l i) x a * pot (sv m i_1) (ds a y)) * cs i_1) ≤ᵐ[volume] fun a => ∑ i ∈ range 4, cs i * (G (sv l i) x a * (1 / ‖a - y‖))
    filter_upwards [Measure.ae_ne volume y] with t ht
    --> t : Space;  ht : t ≠ y
    --> ⊢ ∑ i ∈ range 4, ∑ i_1 ∈ range 4, cs i * (G (sv l i) x t * pot (sv m i_1) (ds t y)) * cs i_1 ≤ ∑ i ∈ range 4, cs i * (G (sv l i) x t * (1 / ‖t - y‖))
    refine le_of_eq_of_le ?_ ((mul_le_mul_of_nonneg_left (smle h m ht) (smpos h l (ds0 t x)).1).trans_eq ?_)
    --> ⊢ … = (∑ k ∈ range 4, cs k * hk (sv l k) (ds t x)) * ∑ k ∈ range 4, cs k * pot (sv m k) (ds t y)
    · simp only [sum_mul_sum, G]; /-> ⊢ ∑ i ∈ range 4, ∑ i_1 ∈ range 4, cs i * (hk (sv l i) (ds t x) * pot (sv m i_1) (ds t y)) * cs i_1 = ∑ i ∈ range 4, ∑ j ∈ range 4, cs i * hk (sv l i) (ds t x) * (cs j * pot (sv m j) (ds t y)) -/ scr
    --> ⊢ (∑ k ∈ range 4, cs k * hk (sv l k) (ds t x)) * (1 / ‖t - y‖) = …
    · simp only [sum_mul, G]; /-> ⊢ ∑ i ∈ range 4, cs i * hk (sv l i) (ds t x) * (1 / ‖t - y‖) = ∑ i ∈ range 4, cs i * (hk (sv l i) (ds t x) * (1 / ‖t - y‖)) -/ scr)
  --> this : ∫ (x_1 : Space), ∑ i ∈ range 4, ∑ i_1 ∈ range 4, cs i * (G (sv l i) x x_1 * pot (sv m i_1) (ds x_1 y)) * cs i_1 ≤ ∫ (x_1 : Space), ∑ i ∈ range 4, cs i * (G (sv l i) x x_1 * (1 / ‖x_1 - y‖))
  rw [integral_finset_sum _ i2, integral_finset_sum _ i3] at this
  --> this : ∑ i ∈ range 4, ∫ (a : Space), ∑ i_1 ∈ range 4, cs i * (G (sv l i) x a * pot (sv m i_1) (ds a y)) * cs i_1 ≤ ∑ i ∈ range 4, ∫ (a : Space), cs i * (G (sv l i) x a * (1 / ‖a - y‖))
  simpa only [integral_finset_sum _ (i1 _), integral_const_mul, integral_mul_const, Gpot (sv0 _ _) (sv0 _ _), Ginv (sv0 _ _), WW] using this
lemma pairs {N} (f : Fin N → Fin N → ℝ) (h : ∀ i j, f i j = f j i) : ∑ i, ∑ j, f i j = 2 * ∑ i, ∑ j ∈ Iio i, f i j + ∑ i, f i i := …  -- left out, as it's much like another proof
lemma onsager (h : 0 < cn) {N} (x : Fin N → Space) (l : Fin N → ℕ) (n : ∀ i j, i ≠ j → x i ≠ x j) :
    ∑ i, (Phi (l i) (x i) - se (l i)) - Ecc ≤ ∑ i, ∑ j ∈ Iio i, 1/‖x i - x j‖ := by
  have p := coupsd ((univ ×ˢ range 4).disjSum (range nC)) (Sum.elim (fun p : Fin N × ℕ => cs p.2) fun i => -sc i) (Sum.elim (fun p => sv (l p.1) p.2) (gv 3)) (Sum.elim (fun p => x p.1) fun i => P (gp 3 i))
    (by rintro (_|_); /-> val✝ : Fin N × ℕ  ⊢ 0 < Sum.elim (fun p => sv (l p.1) p.2) (gv 3) (Sum.inl val✝) -/ exacts [sv0 _ _, gv0 _ _])
  --> p : 0 ≤ ∑ i ∈ (univ ×ˢ range 4).disjSum (range nC), ∑ j ∈ (univ ×ˢ range 4).disjSum (range nC), Sum.elim (fun p => cs p.2) (fun i => -sc i) i * pot (Sum.elim (fun p => sv (l p.1) p.2) (gv 3) i + Sum.elim (fun p => sv (l p.1) p.2) (gv 3) j) (ds (Sum.elim (fun p => x p.1) (fun i => P (gp 3 i)) i) (Sum.elim (fun p => x p.1) (fun i => P (gp 3 i)) j)) * Sum.elim (fun p => cs p.2) (fun i => -sc i) j
  simp only [sum_disjSum, Sum.elim_inl, Sum.elim_inr, sum_add_distrib, sum_product, neg_mul, mul_neg, neg_neg, sum_neg_distrib, dde] at p
  have a := pairs (fun i j => WW (l i) (l j) (x i) (x j)) fun i j => by
    --> i j : Fin N  ⊢ WW (l i) (l j) (x i) (x j) = WW (l j) (l i) (x j) (x i)
    simp only [WW]; rw [sum_comm, dsc]; sc1; sc1; rw [add_comm]; /-> x✝² : x✝³ ∈ range 4;  x✝ : x✝¹ ∈ range 4  ⊢ cs x✝¹ * pot (sv (l j) x✝³ + sv (l i) x✝¹) (ds (x j) (x i)) * cs x✝³ = cs x✝³ * pot (sv (l j) x✝³ + sv (l i) x✝¹) (ds (x j) (x i)) * cs x✝¹ -/ ring
  --> a : ∑ i, ∑ j, WW (l i) (l j) (x i) (x j) = 2 * ∑ i, ∑ j < i, WW (l i) (l j) (x i) (x j) + ∑ i, WW (l i) (l i) (x i) (x i)
  have b := sum_le_sum fun i (_ : i ∈ univ) => sum_le_sum fun j (k : j ∈ Iio i) => WWle h (l i) (l j) (n i j (mem_Iio.1 k).ne')
  --> b : ∑ i, ∑ i_1 < i, WW (l i) (l i_1) (x i) (x i_1) ≤ ∑ i, ∑ i_1 < i, 1 / ‖x i - x i_1‖
  have c (l x) : WW l l x x = 2 * se l := by simp [WW, se, ds]; /-> ⊢ ∑ x ∈ range 4, ∑ x_1 ∈ range 4, cs x * pot (sv l x + sv l x_1) 0 * cs x_1 = 2 * ((∑ k ∈ range 4, ∑ j ∈ range 4, cs k * pot (sv l k + sv l j) 0 * cs j) / 2) -/ ring
  simp only [c, ← mul_sum] at a
  --> a : ∑ i, ∑ j, WW (l i) (l j) (x i) (x j) = 2 * ∑ i, ∑ j < i, WW (l i) (l j) (x i) (x j) + 2 * ∑ i, se (l i)
  have e1 : ∑ i, ∑ j, WW (l i) (l j) (x i) (x j) = ∑ i, ∑ k ∈ range 4, ∑ j, ∑ m ∈ range 4, cs k * pot (sv (l i) k + sv (l j) m) (ds (x i) (x j)) * cs m := sum_congr rfl fun _ _ => sum_comm
  have e2 : ∑ i, Phi (l i) (x i) = ∑ i, ∑ k ∈ range 4, ∑ j ∈ range nC, cs k * pot (sv (l i) k + gv 3 j) (ds (x i) (P (gp 3 j))) * sc j := by
    sc1; rw [Phi, sum_comm]; /-> x✝¹ : Fin N;  x✝ : x✝¹ ∈ univ  ⊢ ∑ y ∈ range 4, ∑ x_1 ∈ range nC, sc x_1 * cs y * pot (sv (l x✝¹) y + gv 3 x_1) (ds (x x✝¹) (P (gp 3 x_1))) = ∑ k ∈ range 4, ∑ j ∈ range nC, cs k * pot (sv (l x✝¹) k + gv 3 j) (ds (x x✝¹) (P (gp 3 j))) * sc j -/ scr
  have e3 : ∑ i, Phi (l i) (x i) = ∑ j ∈ range nC, ∑ i, ∑ k ∈ range 4, sc j * pot (gv 3 j + sv (l i) k) (ds (P (gp 3 j)) (x i)) * cs k := by
    unfold Phi; rw [sum_comm]; sc1; sc1; sc1; rw [dsc, add_comm]; /-> x✝⁴ : x✝⁵ ∈ range nC;  x✝³ : Fin N;  x✝² : x✝³ ∈ univ;  x✝ : x✝¹ ∈ range 4  ⊢ sc x✝⁵ * cs x✝¹ * pot (gv 3 x✝⁵ + sv (l x✝³) x✝¹) (ds (P (gp 3 x✝⁵)) (x x✝³)) = sc x✝⁵ * pot (gv 3 x✝⁵ + sv (l x✝³) x✝¹) (ds (P (gp 3 x✝⁵)) (x x✝³)) * cs x✝¹ -/ ring
  rw [sum_sub_distrib, Ecc]; /-> ⊢ ∑ x_1, Phi (l x_1) (x x_1) - ∑ x, se (l x) - (∑ i ∈ range nC, ∑ j ∈ range nC, sc i * pot (gv 3 i + gv 3 j) (dd (gp 3 i) (gp 3 j)) * sc j) / 2 ≤ ∑ i, ∑ j < i, 1 / ‖x i - x j‖ -/ linarith
abbrev Cf (n : ℕ) := Fin n → Space
def eN {n} (p : Fin n × Fin 3) : Cf n := Pi.single p.1 (ee p.2)
section
open Function
variable {n : ℕ} {F ψ : Cf (n+1) → ℝ}
def ins (i : Fin (n+1)) (y : Cf n) (t : Space) : Cf (n+1) := Fin.insertNth i t y
@[simp] lemma ins1 (i : Fin (n+1)) (y t) : ins i y t i = t := by simp [ins]
@[simp] lemma ins2 (i : Fin (n+1)) (y t j) : ins i y t (i.succAbove j) = y j := by simp [ins]
@[simp] lemma ins3 (i : Fin (n+1)) (y t s) : update (ins i y t) i s = ins i y s := by simp [ins]
lemma insI (i : Fin (n+1)) : Integrable (fun p : Space × Cf n => F (ins i p.2 p.1)) (volume.prod volume) ↔ Integrable F := …  -- left out, as it's much like another proof
lemma slI (i : Fin (n+1)) (h : Integrable F) : Integrable fun y => ∫ t, F (ins i y t) := ((insI i).2 h).integral_prod_right
lemma slE (i : Fin (n+1)) (h : Integrable F) : ∫ x, F x = ∫ y, ∫ t, F (ins i y t) :=
  ((volume_preserving_piFinSuccAbove (fun _ => Space) i).symm.integral_comp' F).symm.trans (integral_prod_symm _ ((insI i).2 h))
structure Tm (F : Cf (n+1) → ℝ) : Prop where
  b : BI F
  g : ∀ i, ∃ g : Cf n → ℝ, Integrable g ∧ ∀ y t, |F (ins i y t)| ≤ g y
lemma Tm.mul (h : Tm F) (k : BI ψ) : Tm fun x => ψ x * F x := ⟨k.mul h.b, fun i => by
  --> ⊢ ∃ g, Integrable g volume ∧ ∀ (y : Cf n) (t : Space), |ψ (ins i y t) * F (ins i y t)| ≤ g y
  obtain ⟨g, a, b⟩ := h.g i
  --> g : Cf n → ℝ;  a : Integrable g volume;  b : ∀ (y : Cf n) (t : Space), |F (ins i y t)| ≤ g y
  obtain ⟨C, c⟩ := k.b
  --> C : ℝ;  c : ∀ (x : Cf (n + 1)), |ψ x| ≤ C
  exact ⟨_, a.const_mul C, fun y t => by rw [abs_mul]; /-> y : Cf n;  t : Space  ⊢ |ψ (ins i y t)| * |F (ins i y t)| ≤ C * g y -/ exact mul_le_mul (c _) (b _ _) (abs_nonneg _) ((abs_nonneg _).trans (c 0))⟩⟩
lemma CC.t (c : CC F) : Tm F := ⟨c.b, fun i => by
  --> ⊢ ∃ g, Integrable g volume ∧ ∀ (y : Cf n) (t : Space), |F (ins i y t)| ≤ g y
  obtain ⟨C, h⟩ := c.b.b
  --> C : ℝ;  h : ∀ (x : Cf (n + 1)), |F x| ≤ C
  have k : IsCompact ((fun (x : Cf (n+1)) j => x (i.succAbove j)) '' tsupport F) := c.c.image (by fun_prop)
  refine ⟨_, (integrableOn_const (C := C) k.measure_ne_top).integrable_indicator k.measurableSet, fun y t => ?_⟩
  --> y : Cf n;  t : Space
  --> ⊢ |F (ins i y t)| ≤ ((fun x j => x (i.succAbove j)) '' tsupport F).indicator (fun x => C) y
  by_cases z : F (ins i y t) = 0
  --> z : F (ins i y t) = 0
  · rw [z, abs_zero]; /-> ⊢ 0 ≤ ((fun x j => x (i.succAbove j)) '' tsupport F).indicator (fun x => C) y -/ exact Set.indicator_nonneg (fun _ _ => (abs_nonneg _).trans (h 0)) _
  --> z : ¬F (ins i y t) = 0
  · rw [Set.indicator_of_mem]; exact h _; /-> ⊢ y ∈ (fun x j => x (i.succAbove j)) '' tsupport F -/ exact ⟨_, subset_tsupport F z, by simp⟩⟩
lemma Tm.inv (h : Tm F) (i) {c : Cf (n+1) → Space} (m : Measurable c) (e : ∀ y, ∃ A, ∀ t, c (ins i y t) = A) : Integrable fun x => F x * (1/‖x i - c x‖) := by
  obtain ⟨g, a, b⟩ := h.g i
  --> g : Cf n → ℝ;  a : Integrable g volume;  b : ∀ (y : Cf n) (t : Space), |F (ins i y t)| ≤ g y
  have fm := h.b.m
  --> fm : Measurable F
  have M : Measurable fun p : Space × Cf n => F (ins i p.2 p.1) * (1/‖ins i p.2 p.1 i - c (ins i p.2 p.1)‖) :=
    (show Measurable fun x => F x * (1/‖x i - c x‖) by fun_prop).comp (MeasurableEquiv.piFinSuccAbove (fun _ => Space) i).symm.measurable
  have I := (insI i).2 h.b.i.norm
  --> I : Integrable (fun p => ‖F (ins i p.2 p.1)‖) (volume.prod volume)
  have B : ∀ᵐ y, (Integrable fun t => F (ins i y t) * (1/‖ins i y t i - c (ins i y t)‖)) ∧ ∫ t, ‖F (ins i y t) * (1/‖ins i y t i - c (ins i y t)‖)‖ ≤ (∫ t, ‖F (ins i y t)‖) + g y / hk 1 1 * pot 1 0 := by
    filter_upwards [I.prod_left_ae] with y iy
    --> y : Cf n;  iy : Integrable (fun x => ‖F (ins i y x)‖) volume
    obtain ⟨A, hA⟩ := e y
    --> A : Space;  hA : ∀ (t : Space), c (ins i y t) = A
    have j := (GinvI one_pos A A).const_mul (g y / hk 1 1)
    --> j : Integrable (fun x => g y / hk 1 1 * (G 1 A x * (1 / ‖x - A‖))) volume
    have l (t) : ‖F (ins i y t) * (1/‖ins i y t i - c (ins i y t)‖)‖ ≤ ‖F (ins i y t)‖ + g y / hk 1 1 * (G 1 A t * (1/‖t-A‖)) := by
      have p := hk0 one_pos 1
      --> p : 0 < hk 1 1
      have q : 0 < G 1 A t := hk0 one_pos _
      have g0 := (abs_nonneg _).trans (b y 0)
      --> g0 : 0 ≤ g y
      simp only [norm_mul, norm_div, norm_one, norm_norm, hA, ins1]
      --> ⊢ ‖F (ins i y t)‖ * (1 / ‖t - A‖) ≤ ‖F (ins i y t)‖ + g y / hk 1 1 * (G 1 A t * (1 / ‖t - A‖))
      rcases le_total 1 ‖t-A‖ with h | h
      --> h : 1 ≤ ‖t - A‖
      · exact le_add_of_le_of_nonneg (mul_le_of_le_one_right (norm_nonneg _) (div_le_one_of_le₀ h (norm_nonneg _))) (by positivity)
      --> h : ‖t - A‖ ≤ 1
      · refine le_add_of_nonneg_of_le (norm_nonneg _) ?_
        --> ⊢ ‖F (ins i y t)‖ * (1 / ‖t - A‖) ≤ g y / hk 1 1 * (G 1 A t * (1 / ‖t - A‖))
        rw [← mul_assoc]; gcongr; refine (b y t).trans ?_
        --> ⊢ g y ≤ g y / hk 1 1 * G 1 A t
        rw [div_mul_eq_mul_div, le_div_iff₀ p]; gcongr; /-> ⊢ hk 1 1 ≤ G 1 A t -/ exact hkle one_pos (pow_le_one₀ (norm_nonneg _) h)
    have k := (iy.fun_add j).mono' (M.comp (measurable_prodMk_right (y := y))).aestronglyMeasurable (ae_of_all _ l)
    --> k : Integrable ((fun p => F (ins i p.2 p.1) * (1 / ‖ins i p.2 p.1 i - c (ins i p.2 p.1)‖)) ∘ fun x => (x, y)) volume
    refine ⟨k, (integral_mono k.norm (iy.fun_add j) l).trans ?_⟩
    --> ⊢ ∫ (x : Space), ‖F (ins i y x)‖ + g y / hk 1 1 * (G 1 A x * (1 / ‖x - A‖)) ≤ …
    rw [integral_add iy j, integral_const_mul, Ginv one_pos]; /-> ⊢ (∫ (a : Space), ‖F (ins i y a)‖) + g y / hk 1 1 * pot 1 (ds A A) ≤ … -/ simp [ds]
  rw [← insI i, integrable_prod_iff' M.aestronglyMeasurable]
  --> ⊢ (∀ᵐ (y : Cf n), Integrable (fun x => F (ins i (x, y).2 (x, y).1) * (1 / ‖ins i (x, y).2 (x, y).1 i - c (ins i (x, y).2 (x, y).1)‖)) volume) ∧ Integrable (fun y => ∫ (x : Space), ‖F (ins i (x, y).2 (x, y).1) * (1 / ‖ins i (x, y).2 (x, y).1 i - c (ins i (x, y).2 (x, y).1)‖)‖ ∂volume) volume
  refine ⟨B.mono fun _ h => h.1, (I.integral_prod_right.add ((a.div_const (hk 1 1)).mul_const (pot 1 0))).mono' M.norm.stronglyMeasurable.integral_prod_left'.aestronglyMeasurable (B.mono fun y h => ?_)⟩
  --> y : Cf n
  --> h : Integrable (fun t => F (ins i y t) * (1 / ‖ins i y t i - c (ins i y t)‖)) volume ∧ ∫ (t : Space), ‖F (ins i y t) * (1 / ‖ins i y t i - c (ins i y t)‖)‖ ≤ (∫ (t : Space), ‖F (ins i y t)‖) + g y / hk 1 1 * pot 1 0
  --> ⊢ ‖…‖ ≤ ((fun y => ∫ (x : Space), ‖F (ins i (x, y).2 (x, y).1)‖) + fun x => g x / hk 1 1 * pot 1 0) y
  rw [norm_of_nonneg (integral_nonneg fun _ => norm_nonneg _)]; /-> ⊢ ∫ (x : Space), ‖F (ins i (x, y).2 (x, y).1) * (1 / ‖ins i (x, y).2 (x, y).1 i - c (ins i (x, y).2 (x, y).1)‖)‖ ∂volume ≤ ((fun y => ∫ (x : Space), ‖F (ins i (x, y).2 (x, y).1)‖) + fun x => g x / hk 1 1 * pot 1 0) y -/ exact h.2
lemma Tm.i1 (h : Tm F) (i) (A : Space) : Integrable fun x => F x * (1/‖x i - A‖) := h.inv i measurable_const fun _ => ⟨A, fun _ => rfl⟩
lemma Tm.i2 (h : Tm F) {i j} (e : j ≠ i) : Integrable fun x => F x * (1/‖x i - x j‖) := by
  obtain ⟨k, rfl⟩ := Fin.exists_succAbove_eq e
  --> k : Fin n;  e : i.succAbove k ≠ i
  --> ⊢ Integrable (fun x => F x * (1 / ‖x i - x (i.succAbove k)‖)) volume
  exact h.inv i (measurable_pi_apply _) fun y => ⟨y k, by simp⟩
lemma nuce : nuclei = [(3, P 0), (7, P 1), (14, P 2), (1, P 3), (1, P 4), (1, P 5)] := by
  have e (p) : P p = !₂[pt p 0, pt p 1, pt p 2] := by ext k; /-> k : Fin 3  ⊢ (P p).ofLp k = !₂[pt p 0, pt p 1, pt p 2].ofLp k -/ fin_cases k <;> rfl
  simp only [e]; /-> ⊢ nuclei = [(3, !₂[pt 0 0, pt 0 1, pt 0 2]), (7, !₂[pt 1 0, pt 1 1, pt 1 2]), (14, !₂[pt 2 0, pt 2 1, pt 2 2]), (1, !₂[pt 3 0, pt 3 1, pt 3 2]), (1, !₂[pt 4 0, pt 4 1, pt 4 2]), (1, !₂[pt 5 0, pt 5 1, pt 5 2])] -/ rfl
def VV (x : Cf n) := coulomb nuclei x + nuclearRepulsion nuclei
lemma VVe (x : Cf n) : VV x = ∑ i, ∑ j ∈ Iio i, 1/‖x i - x j‖ - ∑ i, ∑ a ∈ range 6, ZZ a * (1/‖x i - P a‖) + Enn := by
  rw [VV, nuce, ← sum_sub_distrib]; congr 1
  --> ⊢ coulomb [(3, P 0), (7, P 1), (14, P 2), (1, P 3), (1, P 4), (1, P 5)] x = ∑ x_1, (∑ j < x_1, 1 / ‖x x_1 - x j‖ - ∑ a ∈ range 6, ↑(ZZ a) * (1 / ‖x x_1 - P a‖))
  · unfold coulomb; sc1; congr 1; simp [sum_range_succ, ZZ]; /-> x✝¹ : Fin n;  x✝ : x✝¹ ∈ univ  ⊢ 3 / ‖x x✝¹ - P 0‖ + (7 / ‖x x✝¹ - P 1‖ + (14 / ‖x x✝¹ - P 2‖ + (‖x x✝¹ - P 3‖⁻¹ + (‖x x✝¹ - P 4‖⁻¹ + ‖x x✝¹ - P 5‖⁻¹)))) = 3 * ‖x x✝¹ - P 0‖⁻¹ + 7 * ‖x x✝¹ - P 1‖⁻¹ + 14 * ‖x x✝¹ - P 2‖⁻¹ + ‖x x✝¹ - P 3‖⁻¹ + ‖x x✝¹ - P 4‖⁻¹ + ‖x x✝¹ - P 5‖⁻¹ -/ ring
  --> ⊢ nuclearRepulsion [(3, P 0), (7, P 1), (14, P 2), (1, P 3), (1, P 4), (1, P 5)] = Enn
  · simp [nuclearRepulsion, Enn, sum_range_succ, ZZ, ← dde, ds]; ring
def HI {α} [MeasureSpace α] (f : α → ℝ) (a : ℝ) : Prop := Integrable f ∧ ∫ x, f x = a
section
variable {α : Type} [MeasureSpace α] {f g : α → ℝ} {a b : ℝ}
lemma HI.of (h : Integrable f) : HI f (∫ x, f x) := ⟨h, rfl⟩
lemma HI.add (h : HI f a) (k : HI g b) : HI (fun x => f x + g x) (a+b) := ⟨h.1.add k.1, by rw [integral_add h.1 k.1, h.2, k.2]⟩
lemma HI.sub (h : HI f a) (k : HI g b) : HI (fun x => f x - g x) (a-b) := ⟨h.1.sub k.1, by rw [integral_sub h.1 k.1, h.2, k.2]⟩
lemma HI.cm (h : HI f a) (c : ℝ) : HI (fun x => c * f x) (c*a) := ⟨h.1.const_mul c, by rw [integral_const_mul, h.2]⟩
lemma HI.sum {ι} (s : Finset ι) {f : ι → α → ℝ} {a : ι → ℝ} (h : ∀ i ∈ s, HI (f i) (a i)) : HI (fun x => ∑ i ∈ s, f i x) (∑ i ∈ s, a i) :=
  ⟨integrable_finset_sum s fun i k => (h i k).1, (integral_finset_sum s fun i k => (h i k).1).trans (sum_congr rfl fun i k => (h i k).2)⟩
lemma HI.le (h : HI f a) (k : HI g b) (l : ∀ᵐ x, f x ≤ g x) : a ≤ b := h.2 ▸ k.2 ▸ integral_mono_ae h.1 k.1 l
lemma HI.cg (h : HI f a) (e : ∀ x, g x = f x) : HI g a := by rwa [funext e]
end
lemma slH (i : Fin (n+1)) (h : Integrable F) : HI (fun y => ∫ t, F (ins i y t)) (∫ x, F x) := ⟨slI i h, (slE i h).symm⟩
def KE (ψ : Cf n → ℝ) (i : Fin n) := 1/2 * ∑ k, ip (D (eN (i,k)) ψ) (D (eN (i,k)) ψ)
def NE (ψ : Cf n → ℝ) (i : Fin n) := ∑ a ∈ range 6, ZZ a * ∫ x, ψ x * ψ x * (1/‖x i - P a‖)
def EE (ψ : Cf n → ℝ) := ∑ i, ∑ j ∈ Iio i, ∫ x, ψ x * ψ x * (1/‖x i - x j‖)
lemma EEH (t : Tm ψ) : HI (fun x => ∑ i, ∑ j ∈ Iio i, ψ x * ψ x * (1/‖x i - x j‖)) (EE ψ) :=
  HI.sum _ fun i _ => HI.sum _ fun j h => HI.of ((t.mul t.b).i2 (mem_Iio.1 h).ne)
lemma VVH (t : Tm ψ) : HI (fun x => VV x * ψ x^2) (EE ψ - ∑ i, NE ψ i + Enn * ip ψ ψ) := by
  refine (((EEH t).sub (HI.sum univ fun i _ => HI.sum (range 6) fun a _ => (HI.of ((t.mul t.b).i1 i (P a))).cm (ZZ a))).add ((HI.of (t.b.mi t.b.i)).cm Enn)).cg fun x => ?_
  --> x : Cf (n + 1)
  --> ⊢ VV x * ψ x ^ 2 = ∑ i, ∑ j < i, ψ x * ψ x * (1 / ‖x i - x j‖) - ∑ i, ∑ i_1 ∈ range 6, ↑(ZZ i_1) * (ψ x * ψ x * (1 / ‖x i - P i_1‖)) + Enn * (ψ x * ψ x)
  simp only [VVe, mul_left_comm _ (ψ x * ψ x), ← mul_sum]; /-> ⊢ (∑ i, ∑ j < i, 1 / ‖x i - x j‖ - ∑ i, ∑ a ∈ range 6, ↑(ZZ a) * (1 / ‖x i - P a‖) + Enn) * ψ x ^ 2 = ψ x * ψ x * ∑ i, ∑ i_1 < i, 1 / ‖x i - x i_1‖ - ψ x * ψ x * ∑ i, ∑ i_1 ∈ range 6, ↑(ZZ i_1) * (1 / ‖x i - P i_1‖) + Enn * (ψ x * ψ x) -/ ring
lemma ene (c : CC ψ) (u) : (molecule (n+1) u nuclei).energy ψ = ∑ i, KE ψ i + ∫ x, VV x * ψ x^2 := by
  refine (((HI.sum univ fun i _ => (HI.sum univ fun k _ => HI.of ((c.D (eN (i,k))).b.mi (c.D (eN (i,k))).b.i)).cm (1/2)).add (HI.of (VVH c.t).1)).cg fun x => ?_).2
  --> x : Cf (n + 1)
  --> ⊢ kinetic (molecule (n + 1) u nuclei).mass ψ x + (molecule (n + 1) u nuclei).potential x * ψ x ^ 2 = ∑ i, 1 / 2 * ∑ i_1, D (eN (i, i_1)) ψ x * D (eN (i, i_1)) ψ x + VV x * ψ x ^ 2
  congr 1; simp only [kinetic, molecule, mul_sum, D, eN, ee]; /-> ⊢ ∑ i, ∑ k, (fderiv ℝ ψ x) (Pi.single i (EuclideanSpace.single k 1)) ^ 2 / (2 * 1) = ∑ i, ∑ i_1, 1 / 2 * ((fderiv ℝ ψ x) (Pi.single i (EuclideanSpace.single i_1 1)) * (fderiv ℝ ψ x) (Pi.single i (EuclideanSpace.single i_1 1))) -/ scr
def pa (l : Space → ℝ) (ψ : Cf n → ℝ) (i : Fin n) (x : Cf n) := ∫ t, l t * ψ (update x i t)
def occ (l : Space → ℝ) (ψ : Cf (n+1) → ℝ) (i : Fin (n+1)) := ∫ y, ip l (fun t => ψ (ins i y t))^2
lemma pab {l} (h : BI l) (b : BI ψ) (i) : BI fun x => l (x i) * pa l ψ i x := by
  obtain ⟨C, hC⟩ := h.b
  --> C : ℝ;  hC : ∀ (x : Space), |l x| ≤ C
  obtain ⟨B, hB⟩ := b.b
  --> B : ℝ;  hB : ∀ (x : Cf (n + 1)), |ψ x| ≤ B
  have m := h.m.comp (measurable_pi_apply (X := fun _ : Fin (n+1) => Space) i)
  --> m : Measurable (l ∘ fun f => f i)
  refine ⟨m.mul ((h.m.comp measurable_snd).mul (b.m.comp measurable_update')).stronglyMeasurable.integral_prod_right'.measurable, ?_, C * ∫ t, ‖l t‖ * B, fun x => ?_⟩
  --> ⊢ Integrable (fun x => l (x i) * pa l ψ i x) volume
  · rw [← insI i]; simp only [pa, ins1, ins3]
    --> ⊢ Integrable (fun p => l p.1 * ∫ (t : Space), l t * ψ (ins i p.2 t)) (volume.prod volume)
    simpa using h.i.mul_prod (slI i (b.i.bdd_mul m.aestronglyMeasurable (ae_of_all _ fun x => hC (x i))))
  --> x : Cf (n + 1)  ⊢ |l (x i) * pa l ψ i x| ≤ C * ∫ (t : Space), ‖l t‖ * B
  · rw [abs_mul]; refine mul_le_mul (hC _) (norm_integral_le_of_norm_le (f := fun t => l t * ψ (update x i t)) (h.i.norm.mul_const B) (ae_of_all _ fun t => ?_)) (abs_nonneg _) ((abs_nonneg _).trans (hC 0))
    --> t : Space  ⊢ ‖l t * ψ (update x i t)‖ ≤ ‖l t‖ * B
    rw [norm_mul]; gcongr; /-> ⊢ ‖ψ (update x i t)‖ ≤ B -/ exact hB _
lemma occH {l} (h : BI l) (b : BI ψ) (i) : HI (fun y => ip l (fun t => ψ (ins i y t))^2) (ip (fun x => l (x i) * pa l ψ i x) ψ) :=
  (slH i ((pab h b i).mi b.i)).cg fun y => by
    --> ⊢ (ip l fun t => ψ (ins i y t)) ^ 2 = ∫ (t : Space), l (ins i y t i) * pa l ψ i (ins i y t) * ψ (ins i y t)
    simp only [pa, ins1, ins3, mul_right_comm _ (integral _ _) (ψ _), integral_mul_const, ip, sq]
lemma pauli {l} (h : BI l) (b : BI ψ) (s : Finset (Fin (n+1))) (A : ∀ i ∈ s, ∀ j ∈ s, i ≠ j → ∀ x, ψ (x ∘ Equiv.swap i j) = -ψ x) : ∑ i ∈ s, occ l ψ i ≤ ip l l * ip ψ ψ := by
  have e (i) (hi : i ∈ s) (j) (hj : j ∈ s) : ip (fun x => l (x i) * pa l ψ i x) (fun x => l (x j) * pa l ψ j x) = if i = j then ip l l * occ l ψ i else 0 := by
    rw [ip, slE i ((pab h b i).mi (pab h b j).i)]; split_ifs with q
    --> q : i = j
    --> ⊢ ∫ (y : Cf n) (t : Space), l (ins i y t i) * pa l ψ i (ins i y t) * (l (ins i y t j) * pa l ψ j (ins i y t)) = ip l l * occ l ψ i
    · subst q; /-> hj : i ∈ s  ⊢ ∫ (y : Cf n) (t : Space), … * (l (ins i y t i) * pa l ψ i (ins i y t)) = ip l l * occ l ψ i -/ simp only [pa, ins1, ins3, mul_mul_mul_comm (l _) (integral _ _), integral_mul_const, integral_const_mul, occ, ip, sq]
    --> q : ¬i = j
    --> ⊢ ∫ (y : Cf n) (t : Space), l (ins i y t i) * pa l ψ i (ins i y t) * (l (ins i y t j) * pa l ψ j (ins i y t)) = 0
    have z (x : Cf (n+1)) : ∫ t, l t * pa l ψ j (update x i t) = 0 := by
      simp only [pa, ← integral_const_mul, ← mul_assoc]
      --> ⊢ ∫ (t : Space) (a : Space), l t * l a * ψ (update (update x i t) j a) = 0
      obtain ⟨B, hB⟩ := b.b
      --> B : ℝ;  hB : ∀ (x : Cf (n + 1)), |ψ x| ≤ B
      have w := integral_integral_swap (μ := volume) (ν := volume) (f := fun t r => l t * l r * ψ (update (update x i t) j r)) ((h.i.mul_prod h.i).mul_bdd (b.m.comp (by fun_prop)).aestronglyMeasurable (ae_of_all _ fun _ => hB _))
      --> w : ∫ (x_1 : Space) (y : Space), l x_1 * l y * ψ (update (update x i x_1) j y) = ∫ (y : Space) (x_1 : Space), l x_1 * l y * ψ (update (update x i x_1) j y)
      have a (r t) : l t * l r * ψ (update (update x i t) j r) = -(l r * l t * ψ (update (update x i r) j t)) := by
        rw [← mul_neg, ← A i hi j hj q, mul_comm (l t)]; congr 2; funext k
        --> k : Fin (n + 1)  ⊢ update (update x i t) j r k = (update (update x i r) j t ∘ ⇑(Equiv.swap i j)) k
        simp only [comp_apply, update_apply, Equiv.swap_apply_def]; /-> ⊢ (if k = j then r else if k = i then t else x k) = if (if k = i then j else if k = j then i else k) = j then t else if (if k = i then j else if k = j then i else k) = i then r else x (if k = i then j else if k = j then i else k) -/ grind
      conv at w => rhs; arg 2; ext r; arg 2; ext t; rw [a]
      --> w : … = ∫ (r : Space) (t : Space), -(l r * l t * ψ (update (update x i r) j t))
      simp only [integral_neg] at w; /-> w : … = -∫ (x_1 : Space) (y : Space), l x_1 * l y * ψ (update (update x i x_1) j y) -/ linarith
    obtain ⟨k, rfl⟩ := Fin.exists_succAbove_eq (Ne.symm q)
    --> k : Fin n;  hj : i.succAbove k ∈ s;  q : ¬i = i.succAbove k
    --> z : ∀ (x : Cf (n + 1)), ∫ (t : Space), l t * pa l ψ (i.succAbove k) (update x i t) = 0
    --> ⊢ ∫ (y : Cf n) (t : Space), … * (l (ins i y t (i.succAbove k)) * pa l ψ (i.succAbove k) (ins i y t)) = 0
    refine integral_eq_zero_of_ae (ae_of_all _ fun y => ?_)
    --> y : Cf n  ⊢ (fun y => ∫ (t : Space), …) y = 0 y
    have := congrArg (· * (l (y k) * pa l ψ i (ins i y 0))) (z (ins i y 0))
    --> this : (∫ (t : Space), l t * pa l ψ (i.succAbove k) (update (ins i y 0) i t)) * (l (y k) * pa l ψ i (ins i y 0)) = 0 * (l (y k) * pa l ψ i (ins i y 0))
    simp only [zero_mul] at this
    --> this : (∫ (t : Space), l t * pa l ψ (i.succAbove k) (update (ins i y 0) i t)) * (l (y k) * pa l ψ i (ins i y 0)) = 0
    rw [← integral_mul_const] at this
    --> this : ∫ (a : Space), l a * pa l ψ (i.succAbove k) (update (ins i y 0) i a) * (l (y k) * pa l ψ i (ins i y 0)) = 0
    refine Eq.trans (congrArg _ (funext fun t => ?_)) this
    --> t : Space
    --> ⊢ … = l t * pa l ψ (i.succAbove k) (update (ins i y 0) i t) * (l (y k) * pa l ψ i (ins i y 0))
    simp only [pa, ins1, ins2, ins3]; /-> ⊢ (l t * ∫ (t : Space), l t * ψ (ins i y t)) * (l (y k) * ∫ (t_1 : Space), l t_1 * ψ (update (ins i y t) (i.succAbove k) t_1)) = (l t * ∫ (t_1 : Space), l t_1 * ψ (update (ins i y t) (i.succAbove k) t_1)) * (l (y k) * ∫ (t : Space), l t * ψ (ins i y t)) -/ ring
  have q (z : ℝ) : 0 ≤ (ip l l * ∑ i ∈ s, occ l ψ i) * (z*z) + (-2 * ∑ i ∈ s, occ l ψ i) * z + ip ψ ψ := by
    have := bessel s (fun _ => z) (pab h b) b
    --> this : 2 * ∑ i ∈ s, z * ip (fun x => l (x i) * pa l ψ i x) ψ - ∑ i ∈ s, ∑ j ∈ s, (z * ip (fun x => l (x i) * pa l ψ i x) fun x => l (x j) * pa l ψ j x) * z ≤ ip ψ ψ
    rw [sum_congr rfl fun i hi => sum_congr rfl fun j hj => congrArg (z * · * z) (e i hi j hj)] at this
    --> this : … - ∑ i ∈ s, ∑ j ∈ s, (z * if i = j then ip l l * occ l ψ i else 0) * z ≤ ip ψ ψ
    have o (i) : ip (fun x => l (x i) * pa l ψ i x) ψ = occ l ψ i := (occH h b i).2.symm
    simp [o, ← mul_sum, ← sum_mul] at this; /-> this : 2 * (z * ∑ i ∈ s, occ l ψ i) ≤ ip ψ ψ + z * (ip l l * ∑ i ∈ s, occ l ψ i) * z -/ linarith
  have d := discrim_le_zero q
  --> d : discrim (ip l l * ∑ i ∈ s, occ l ψ i) (-2 * ∑ i ∈ s, occ l ψ i) (ip ψ ψ) ≤ 0
  have p := mul_nonneg (ip0 l) (ip0 ψ)
  --> p : 0 ≤ ip l l * ip ψ ψ
  rw [discrim] at d; by_contra! c; /-> d : (-2 * ∑ i ∈ s, occ l ψ i) ^ 2 - 4 * (ip l l * ∑ i ∈ s, occ l ψ i) * ip ψ ψ ≤ 0;  c : ip l l * ip ψ ψ < ∑ i ∈ s, occ l ψ i  ⊢ False -/ nlinarith
lemma slC (c : CC ψ) (i y) : CC (fun t => ψ (ins i y t)) ∧ ∀ k, D (ee k) (fun t => ψ (ins i y t)) = fun t => D (eN (i,k)) ψ (ins i y t) := by
  have e : ins i y = update (ins i y 0) i := by ext1 t; /-> t : Space  ⊢ ins i y t = update (ins i y 0) i t -/ simp
  rw [e]
  --> ⊢ (CC fun t => ψ (update (ins i y 0) i t)) ∧ ∀ (k : Fin 3), (D (ee k) fun t => ψ (update (ins i y 0) i t)) = fun t => D (eN (i, k)) ψ (update (ins i y 0) i t)
  refine ⟨⟨c.s.comp (contDiff_update _ _ _), c.c.comp_isClosedEmbedding (isClosedEmbedding_update _ _)⟩, fun k => funext fun t => ?_⟩
  --> k : Fin 3;  t : Space
  --> ⊢ D (ee k) (fun t => ψ (update (ins i y 0) i t)) t = D (eN (i, k)) ψ (update (ins i y 0) i t)
  have : HasFDerivAt (fun t => ψ (update (ins i y 0) i t)) _ t := (smd c.s _).hasFDerivAt.comp t (hasFDerivAt_update (𝕜 := ℝ) (i := i) (ins i y 0) t)
  --> this : HasFDerivAt (fun t => ψ (update (ins i y 0) i t)) (fderiv ℝ ψ (update (ins i y 0) i t) ∘SL ContinuousLinearMap.pi (Pi.single i (ContinuousLinearMap.id ℝ Space))) t
  rw [D, this.fderiv, D, ContinuousLinearMap.comp_apply]; congr 1; funext j
  --> j : Fin (n + 1)
  --> ⊢ (ContinuousLinearMap.pi (Pi.single i (ContinuousLinearMap.id ℝ Space))) (ee k) j = eN (i, k) j
  by_cases q : j = i <;> simp [eN, q]
lemma one2 (H : F1) {f : Space → ℝ} (c : CC f) : ∑ a ∈ range 6, ZZ a * (∫ x, f x * f x * (1/‖x - P a‖)) + tau * ip (fun x => UU x * f x) f ≤
    ∑ a ∈ range 6, ZZ a * (∫ x, f x * f x * pot v0 (ds x (P a))) + 1/2 * ∑ k, ip (D (ee k) f) (D (ee k) f) + tau * (gam+om) * ip f f + tau * ∑ k ∈ range (sz 9), ip (el k) f^2 := by
  have a := oneb H c.h
  --> a : ip (fun x => UU x * f x) f ≤ TT f f + (gam + om) * ip f f + ∑ k ∈ range (sz 9), ip (el k) f ^ 2
  have b := sum_le_sum fun a (_ : a ∈ range 6) => mul_le_mul_of_nonneg_left (hardy c (P a) v00) (Nat.cast_nonneg (ZZ a))
  --> b : ∑ i ∈ range 6, ↑(ZZ i) * ∫ (x : Space), f x * f x * (1 / ‖x - P i‖) ≤ ∑ i ∈ range 6, ↑(ZZ i) * ((∫ (x : Space), f x * f x * pot v0 (ds x (P i))) + 16 * √v0 * TT f f)
  have s : √v0 = 1e-7 := by rw [sqrt_eq_iff_mul_self_eq] <;> norm_num [v0]
  have z : ∑ a ∈ range 6, (ZZ a : ℝ) = 27 := by norm_num [sum_range_succ, ZZ]
  simp only [mul_add, sum_add_distrib, ← sum_mul, s, z] at b
  --> b : … ≤ (∑ x ∈ range 6, ↑(ZZ x) * ∫ (x_1 : Space), f x_1 * f x_1 * pot v0 (ds x_1 (P x))) + 27 * (16 * 1e-7 * TT f f)
  simp only [TT, tau] at *; /-> a : ip (fun x => UU x * f x) f ≤ (∑ k, ip (D (ee k) f) (D (ee k) f)) / 2 + (gam + om) * ip f f + ∑ k ∈ range (sz 9), ip (el k) f ^ 2;  b : … ≤ … + 27 * (16 * 1e-7 * ((∑ k, ip (D (ee k) f) (D (ee k) f)) / 2))  ⊢ … + 0.9999568 * ip (fun x => UU x * f x) f ≤ … + 0.9999568 * (gam + om) * ip f f + 0.9999568 * ∑ k ∈ range (sz 9), ip (el k) f ^ 2 -/ linarith
end
lemma lowb (H : F1) (K : F2) (hc : 0 < cn) {ψ} (h : (molecule 28 14 nuclei).IsState ψ) : lower ≤ (molecule 28 14 nuclei).energy ψ := by
  obtain ⟨h1, h2, A, N⟩ := h
  --> h1 : ContDiff ℝ (↑⊤) ψ;  h2 : HasCompactSupport ψ;  A : (molecule 28 14 nuclei).Allowed ψ
  --> N : ∫ (x : Fin 28 → Space), ψ x ^ 2 = 1
  have c : CC ψ := ⟨h1, h2⟩
  have b : BI ψ := c.b
  simp only [sq] at N
  --> N : ∫ (x : Fin 28 → Space), ψ x * ψ x = 1
  have i0 := b.mi b.i
  --> i0 : Integrable (fun x => ψ x * ψ x) volume
  have iv (i a) : Integrable fun x => ψ x * ψ x * pot v0 (ds (x i) (P a)) :=
    i0.mul_bdd (c := pot v0 0) ((potm v00).comp (by unfold ds; fun_prop)).aestronglyMeasurable (ae_of_all _ fun x => by
      --> i : Fin 28;  a : ℕ;  x : Fin 28 → Space  ⊢ ‖pot v0 (ds (x i) (P a))‖ ≤ pot v0 0
      rw [norm_of_nonneg (pot0 v00 _).le]; /-> ⊢ pot v0 (ds (x i) (P a)) ≤ pot v0 0 -/ exact potle v00 (ds0 _ _))
  have iu (i) : Integrable fun x => UU (x i) * ψ x * ψ x := by
    obtain ⟨C, hC⟩ := UUb.b
    --> C : ℝ;  hC : ∀ (x : Space), |UU x| ≤ C
    simp only [mul_assoc]; /-> ⊢ Integrable (fun x => UU (x i) * (ψ x * ψ x)) volume -/ exact i0.bdd_mul (UUb.m.comp (measurable_pi_apply i)).aestronglyMeasurable (ae_of_all _ fun x => hC (x i))
  have o (i : Fin 28) := HI.le ((HI.sum (range 6) fun a _ => (slH i ((c.t.mul b).i1 i (P a))).cm (ZZ a)).add ((slH i (iu i)).cm tau))
    ((((HI.sum (range 6) fun a _ => (slH i (iv i a)).cm (ZZ a)).add ((HI.sum univ fun k _ => slH i ((c.D (eN (i,k))).b.mi (c.D (eN (i,k))).b.i)).cm (1/2))).add
    ((slH i i0).cm (tau*(gam+om)))).add ((HI.sum (range (sz 9)) fun k _ => HI.of (occH (elb k) b i).1).cm tau)) (ae_of_all _ fun y => by
      --> i : Fin 28;  y : Cf 27  ⊢ (long)
      simpa only [(slC c i y).2, ip, ins1] using one2 H (slC c i y).1)
  have o' := sum_le_sum fun i (_ : i ∈ univ) => o i
  have p : ∑ i : Fin 28, ∑ k ∈ range (sz 9), occ (el k) ψ i ≤ 2 * LL := by
    rw [sum_comm, ← LLe, mul_sum]; refine sum_le_sum fun k _ => ?_
    --> k : ℕ;  x✝ : k ∈ range (sz 9)  ⊢ ∑ x, occ (el k) ψ x ≤ 2 * ip (el k) (el k)
    rw [← sum_filter_add_sum_filter_not univ fun i : Fin 28 => i.val < 14]
    --> ⊢ ∑ x with ↑x < 14, occ (el k) ψ x + ∑ x with ¬↑x < 14, occ (el k) ψ x ≤ 2 * ip (el k) (el k)
    have x := pauli (elb k) b (univ.filter fun i : Fin 28 => i.val < 14) fun i a j b n => A i j n (iff_of_true (mem_filter.1 a).2 (mem_filter.1 b).2)
    --> x : ∑ i with ↑i < 14, occ (el k) ψ i ≤ ip (el k) (el k) * ip ψ ψ
    have y := pauli (elb k) b (univ.filter fun i : Fin 28 => ¬i.val < 14) fun i a j b n => A i j n (iff_of_false (mem_filter.1 a).2 (mem_filter.1 b).2)
    --> y : ∑ i with ¬↑i < 14, occ (el k) ψ i ≤ ip (el k) (el k) * ip ψ ψ
    rw [show ip ψ ψ = 1 from N] at x y; /-> x : ∑ i with ↑i < 14, occ (el k) ψ i ≤ ip (el k) (el k) * 1;  y : ∑ i with ¬↑i < 14, occ (el k) ψ i ≤ ip (el k) (el k) * 1 -/ linarith
  have ne : ∀ᵐ x : Cf 28, ∀ i j, i ≠ j → x i ≠ x j := by
    refine ae_all_iff.2 fun i => ae_all_iff.2 fun j => ae_all_iff.2 fun n => ?_
    --> i j : Fin 28;  n : i ≠ j  ⊢ ∀ᵐ (a : Cf 28), a i ≠ a j
    have := Measure.addHaar_submodule (volume : Measure (Cf 28)) (LinearMap.eqLocus (LinearMap.proj i : Cf 28 →ₗ[ℝ] Space) (LinearMap.proj j)) fun e => by
      --> e : (LinearMap.proj i).eqLocus (LinearMap.proj j) = ⊤  ⊢ False
      have := Submodule.eq_top_iff'.1 e (Pi.single i (ee 0))
      --> this : Pi.single i (ee 0) ∈ (LinearMap.proj i).eqLocus (LinearMap.proj j)
      simp [n.symm, ee] at this
    --> this : volume ↑((LinearMap.proj i).eqLocus (LinearMap.proj j)) = 0
    exact measure_eq_zero_iff_ae_notMem.1 this
  have w := HI.le (((HI.of i0).cm (28*c0-Ecc)).add (HI.sum univ fun i _ => HI.sum (range 6) fun a _ => (HI.of (iv i a)).cm (ZZ a)))
    ((EEH c.t).add ((HI.sum univ fun i _ => HI.of (iu i)).cm tau)) (ne.mono fun x hx => by
      --> x : Cf 28;  hx : ∀ (i j : Fin 28), i ≠ j → x i ≠ x j
      --> ⊢ (28 * c0 - Ecc) * (ψ x * ψ x) + ∑ i, ∑ i_1 ∈ range 6, ↑(ZZ i_1) * (ψ x * ψ x * pot v0 (ds (x i) (P i_1))) ≤ ∑ i, ∑ j < i, ψ x * ψ x * (1 / ‖x i - x j‖) + tau * ∑ i, UU (x i) * ψ x * ψ x
      choose l hl using fun i => allA K (x i)
      --> l : Fin 28 → ℕ
      --> hl : ∀ (i : Fin 28), c0 + se (l i) + ∑ a ∈ range 6, ↑(ZZ a) * pot v0 (ds (x i) (P a)) ≤ Phi (l i) (x i) + tau * UU (x i)
      have a := onsager hc x l hx
      --> a : ∑ i, (Phi (l i) (x i) - se (l i)) - Ecc ≤ ∑ i, ∑ j < i, 1 / ‖x i - x j‖
      have b := sum_le_sum fun i (_ : i ∈ univ) => hl i
      --> b : ∑ i, (c0 + se (l i) + ∑ a ∈ range 6, ↑(ZZ a) * pot v0 (ds (x i) (P a))) ≤ ∑ i, (Phi (l i) (x i) + tau * UU (x i))
      simp only [sum_add_distrib, sum_sub_distrib, ← mul_sum, sum_const, card_univ, Fintype.card_fin, nsmul_eq_mul, Nat.cast_ofNat] at a b
      --> a : ∑ x_1, Phi (l x_1) (x x_1) - ∑ x, se (l x) - Ecc ≤ ∑ i, ∑ j < i, 1 / ‖x i - x j‖
      --> b : 28 * c0 + ∑ x, se (l x) + ∑ x_1, ∑ a ∈ range 6, ↑(ZZ a) * pot v0 (ds (x x_1) (P a)) ≤ ∑ x_1, Phi (l x_1) (x x_1) + tau * ∑ i, UU (x i)
      simp only [mul_left_comm _ (ψ x * ψ x), ← mul_sum, ← sum_mul]
      --> ⊢ (28 * c0 - Ecc) * (ψ x * ψ x) + ψ x * ψ x * ∑ i, ∑ i_1 ∈ range 6, ↑(ZZ i_1) * pot v0 (ds (x i) (P i_1)) ≤ ψ x * ψ x * ∑ i, ∑ i_1 < i, 1 / ‖x i - x i_1‖ + tau * ((∑ i, UU (x i)) * ψ x * ψ x)
      linarith [mul_le_mul_of_nonneg_left (add_le_add a b) (mul_self_nonneg (ψ x))])
  --> w : ((28 * c0 - Ecc) * ∫ (x : Fin 28 → Space), ψ x * ψ x) + ∑ i, ∑ i_1 ∈ range 6, ↑(ZZ i_1) * ∫ (x : Fin 28 → Space), ψ x * ψ x * pot v0 (ds (x i) (P i_1)) ≤ EE ψ + tau * ∑ i, ∫ (x : Fin 28 → Space), UU (x i) * ψ x * ψ x
  rw [ene c, (VVH c.t).2, ip, N, lower]
  --> ⊢ Enn - Ecc + 28 * (c0 - tau * (gam + om)) - 2 * tau * LL ≤ ∑ i, KE ψ i + (EE ψ - ∑ i, NE ψ i + Enn * 1)
  simp only [sum_add_distrib, ← mul_sum univ _ tau, sum_const, card_univ, Fintype.card_fin, nsmul_eq_mul, Nat.cast_ofNat, N] at o' w
  --> w : (28 * c0 - Ecc) * 1 + … ≤ …
  simp only [KE, NE, occ, ip, tau] at o' w p ⊢; /-> p : ∑ i, ∑ k ∈ range (sz 9), ∫ (y : Cf 27), (∫ (x : Space), el k x * ψ (ins i y x)) ^ 2 ≤ 2 * LL;  w : … ≤ EE ψ + 0.9999568 * …  ⊢ Enn - Ecc + 28 * (c0 - 0.9999568 * (gam + om)) - 2 * 0.9999568 * LL ≤ (∑ i, 1 / 2 * ∑ k, ∫ (x : Cf (27 + 1)), D (eN (i, k)) ψ x * D (eN (i, k)) ψ x) + ((EE ψ - ∑ i, ∑ a ∈ range 6, ↑(ZZ a) * ∫ (x : Cf (27 + 1)), ψ x * ψ x * (1 / ‖x i - P a‖)) + Enn * 1) -/ linarith only [o', w, p]
section
open Function Equiv
variable {n : ℕ}
def pr (f : Fin n → Space → ℝ) (x : Cf n) := ∏ k, f k (x k)
lemma prb {f : Fin n → Space → ℝ} (h : ∀ k, BI (f k)) : BI (pr f) := by
  choose C hC using fun k => (h k).b
  --> C : Fin n → ℝ;  hC : ∀ (k : Fin n) (x : Space), |f k x| ≤ C k
  exact ⟨Finset.measurable_prod _ fun k _ => (h k).m.comp (measurable_pi_apply k), Integrable.fintype_prod fun k => (h k).i, ∏ k, C k, fun x => by
    --> x : Cf n  ⊢ |pr f x| ≤ ∏ k, C k
    rw [pr, abs_prod]; /-> ⊢ ∏ x_1, |f x_1 (x x_1)| ≤ ∏ k, C k -/ exact prod_le_prod (fun _ _ => abs_nonneg _) fun k _ => hC k _⟩
lemma pri (f : Fin (n+1) → Space → ℝ) (i y t) : pr f (ins i y t) = f i t * pr (fun k => f (i.succAbove k)) y := by
  simp [pr, Fin.prod_univ_succAbove _ i]
lemma prt {f : Fin (n+1) → Space → ℝ} (h : ∀ k, BI (f k)) : Tm (pr f) := ⟨prb h, fun i => by
  --> ⊢ ∃ g, Integrable g volume ∧ ∀ (y : Cf n) (t : Space), |pr f (ins i y t)| ≤ g y
  obtain ⟨C, hC⟩ := (h i).b
  --> C : ℝ;  hC : ∀ (x : Space), |f i x| ≤ C
  exact ⟨_, (prb fun k => h (i.succAbove k)).i.abs.const_mul C, fun y t => by rw [pri, abs_mul]; gcongr; /-> y : Cf n;  t : Space  ⊢ |f i t| ≤ C -/ exact hC _⟩⟩
lemma Tm.lc {ι} {s : Finset ι} {c} {f : ι → Cf (n+1) → ℝ} (h : ∀ i, Tm (f i)) : Tm (lc s c f) := ⟨.lc fun i => (h i).b, fun i => by
  --> ⊢ ∃ g, Integrable g volume ∧ ∀ (y : Cf n) (t : Space), |_root_.lc s c f (ins i y t)| ≤ g y
  choose g a b using fun k => (h k).g i
  --> g : ι → Cf n → ℝ;  a : ∀ (k : ι), Integrable (g k) volume
  --> b : ∀ (k : ι) (y : Cf n) (t : Space), |f k (ins i y t)| ≤ g k y
  exact ⟨_, integrable_finset_sum s fun k _ => (a k).const_mul |c k|, fun y t => (abs_sum_le_sum_abs _ _).trans (sum_le_sum fun k _ => by rw [abs_mul]; gcongr; /-> y : Cf n;  t : Space;  k : ι;  x✝ : k ∈ s  ⊢ |f k (ins i y t)| ≤ g k y -/ exact b _ _ _)⟩⟩
lemma pru (f : Fin n → Space → ℝ) (i g x) : pr (update f i g) x = g (x i) * ∏ k ∈ univ.erase i, f k (x k) := …  -- left out, as it's much like another proof
lemma prD {f : Fin n → Space → ℝ} (h : ∀ k, Sm (f k)) (i k) : D (eN (i,k)) (pr f) = pr (update f i (D (ee k) (f i))) := by
  ext x
  --> x : Cf n  ⊢ D (eN (i, k)) (pr f) x = pr (update f i (D (ee k) (f i))) x
  have : HasFDerivAt (pr f) _ x := HasFDerivAt.finset_prod (u := univ) fun j _ => (smd (h j) (x j)).hasFDerivAt.comp x (hasFDerivAt_apply (𝕜 := ℝ) j x)
  --> this : HasFDerivAt (pr f) (∑ i, (∏ j ∈ univ.erase i, f j (x j)) • fderiv ℝ (f i) (x i) ∘SL ContinuousLinearMap.proj i) x
  rw [D, this.fderiv, pru, ContinuousLinearMap.sum_apply, sum_eq_single i]
  --> ⊢ ((∏ j ∈ univ.erase i, f j (x j)) • fderiv ℝ (f i) (x i) ∘SL ContinuousLinearMap.proj i) (eN (i, k)) = D (ee k) (f i) (x i) * ∏ k ∈ univ.erase i, f k (x k)
  · simp [eN, D, mul_comm]
  --> ⊢ ∀ b ∈ univ, b ≠ i → ((∏ j ∈ univ.erase b, f j (x j)) • fderiv ℝ (f b) (x b) ∘SL ContinuousLinearMap.proj b) (eN (i, k)) = 0
  · intro j _ q; /-> j : Fin n;  a✝ : j ∈ univ;  q : j ≠ i  ⊢ ((∏ j ∈ univ.erase j, f j (x j)) • fderiv ℝ (f j) (x j) ∘SL ContinuousLinearMap.proj j) (eN (i, k)) = 0 -/ simp [eN, q]
  --> ⊢ i ∉ univ → ((∏ j ∈ univ.erase i, f j (x j)) • fderiv ℝ (f i) (x i) ∘SL ContinuousLinearMap.proj i) (eN (i, k)) = 0
  · simp
lemma upb {f : Fin n → Space → ℝ} (h : ∀ k, BI (f k)) {g} (b : BI g) (i k) : BI (update f i g k) := by
  rw [update_apply]; split_ifs; /-> h✝ : k = i  ⊢ BI g -/ exacts [b, h k]
lemma prH {f : Fin n → Space → ℝ} (h : ∀ k, HH ee (f k)) : HH eN (pr f) :=
  ⟨contDiff_prod fun k _ => (h k).s.comp (contDiff_apply ℝ Space k), prb fun k => (h k).b, fun ⟨i, k⟩ => by
    --> ⊢ BI (D (eN (i, k)) (pr f))
    rw [prD fun k => (h k).s]; /-> ⊢ BI (pr (update f i (D (ee k) (f i)))) -/ exact prb (upb (fun k => (h k).b) ((h i).d k) i)⟩
lemma prm (f g : Fin n → Space → ℝ) (x) : pr f x * pr g x = pr (fun k t => f k t * g k t) x := prod_mul_distrib.symm
lemma pr1 (f : Fin n → Space → ℝ) (i) (W : Space → ℝ) (p : Fin n → Prop) [DecidablePred p] (h : ∀ k, k ≠ i → ∫ t, f k t = if p k then 1 else 0) :
    ∫ x, pr f x * W (x i) = if ∀ k, k ≠ i → p k then ∫ t, f i t * W t else 0 := by
  have e (x) : pr f x * W (x i) = pr (update f i fun t => f i t * W t) x := by rw [pru, pr, ← mul_prod_erase _ _ (mem_univ i)]; /-> ⊢ (f i (x i) * ∏ x_1 ∈ univ.erase i, f x_1 (x x_1)) * W (x i) = f i (x i) * W (x i) * ∏ k ∈ univ.erase i, f k (x k) -/ ring
  simp only [e]; unfold pr
  --> ⊢ ∫ (x : Cf n), ∏ k, update f i (fun t => f i t * W t) k (x k) = …
  rw [integral_fintype_prod_volume_eq_prod, ← mul_prod_erase _ _ (mem_univ i), update_self, prod_congr rfl (g := fun k => if p k then 1 else 0) fun k q => by rw [update_of_ne (ne_of_mem_erase q), h k (ne_of_mem_erase q)], prod_boole]; /-> ⊢ ((∫ (x : Space), f i x * W x) * if ∀ i_1 ∈ univ.erase i, p i_1 then 1 else 0) = … -/ simp
def CI (f g : Space → ℝ) := ∫ s, g s * ∫ t, f t * (1/‖t - s‖)
lemma pr2 {f : Fin (n+1) → Space → ℝ} (b : ∀ k, BI (f k)) {i j} (e : j ≠ i) (p : Fin (n+1) → Prop) [DecidablePred p] (h : ∀ k, ∫ t, f k t = if p k then 1 else 0) :
    ∫ x, pr f x * (1/‖x i - x j‖) = if ∀ k, k ≠ i → k ≠ j → p k then CI (f i) (f j) else 0 := by
  rw [slE i ((prt b).i2 e)]
  --> ⊢ ∫ (y : Cf n) (t : Space), pr f (ins i y t) * (1 / ‖ins i y t i - ins i y t j‖) = …
  obtain ⟨j, rfl⟩ := Fin.exists_succAbove_eq e
  --> j : Fin n;  e : i.succAbove j ≠ i
  --> ⊢ ∫ (y : Cf n) (t : Space), pr f (ins i y t) * (1 / ‖ins i y t i - ins i y t (i.succAbove j)‖) = if ∀ (k : Fin (n + 1)), k ≠ i → k ≠ i.succAbove j → p k then CI (f i) (f (i.succAbove j)) else 0
  simp only [pri, ins1, ins2, mul_comm (f i _) (pr _ _), mul_assoc, integral_const_mul]
  --> ⊢ ∫ (y : Cf n), pr (fun k => f (i.succAbove k)) y * ∫ (a : Space), f i a * (1 / ‖a - y j‖) = …
  rw [pr1 _ j (fun s => ∫ t, f i t * (1/‖t - s‖)) (fun k => p (i.succAbove k)) fun k _ => h _]
  --> ⊢ (if ∀ (k : Fin n), k ≠ j → p (i.succAbove k) then ∫ (t : Space), f (i.succAbove j) t * ∫ (t_1 : Space), f i t_1 * (1 / ‖t_1 - t‖) else 0) = …
  refine if_congr ?_ rfl rfl
  --> ⊢ (∀ (k : Fin n), k ≠ j → p (i.succAbove k)) ↔ ∀ (k : Fin (n + 1)), k ≠ i → k ≠ i.succAbove j → p k
  rw [Fin.forall_iff_succAbove i]; /-> ⊢ … ↔ (i ≠ i → i ≠ i.succAbove j → p i) ∧ ∀ (i_1 : Fin n), i.succAbove i_1 ≠ i → i.succAbove i_1 ≠ i.succAbove j → p (i.succAbove i_1) -/ simp
lemma lcsq {ι} [Fintype ι] (c : ι → ℝ) (f : ι → Cf n → ℝ) (W : Cf n → ℝ) (h : ∀ a b, Integrable fun x => f a x * f b x * W x) :
    ∫ x, lc univ c f x * lc univ c f x * W x = ∑ a, ∑ b, c a * c b * ∫ x, f a x * f b x * W x :=
  ((HI.sum univ fun a _ => HI.sum univ fun b _ => (HI.of (h a b)).cm (c a * c b)).cg fun x => by
    --> ⊢ lc univ c f x * lc univ c f x * W x = ∑ i, ∑ i_1, c i * c i_1 * (f i x * f i_1 x * W x)
    unfold lc; rw [sum_mul_sum]; simp only [sum_mul]; scr).2
lemma perm1 (σ τ : Perm (Fin n)) (i) : (∀ k, k ≠ i → σ k = τ k) ↔ σ = τ := by
  refine ⟨fun h => Equiv.ext fun k => ?_, by simp +contextual⟩
  --> h : ∀ (k : Fin n), k ≠ i → σ k = τ k;  k : Fin n  ⊢ σ k = τ k
  obtain ⟨a, ha⟩ := τ.surjective (σ i)
  --> a : Fin n;  ha : τ a = σ i
  have := σ.injective; /-> this : Injective ⇑σ -/ grind [Injective]
lemma perm2 (σ τ : Perm (Fin n)) (i j) : (∀ k, k ≠ i → k ≠ j → σ k = τ k) ↔ σ = τ ∨ σ * Equiv.swap i j = τ := by
  constructor
  --> ⊢ (∀ (k : Fin n), k ≠ i → k ≠ j → σ k = τ k) → σ = τ ∨ σ * Equiv.swap i j = τ
  · intro h
    --> h : ∀ (k : Fin n), k ≠ i → k ≠ j → σ k = τ k
    obtain ⟨a, ha⟩ := σ.surjective (τ i)
    --> a : Fin n;  ha : σ a = τ i
    have : a = i ∨ a = j := by have := τ.injective; /-> this : Injective ⇑τ -/ grind [Injective]
    rw [← perm1 _ _ j, ← perm1 _ _ j]; simp only [Perm.mul_apply, swap_apply_def]
    --> ⊢ (∀ (k : Fin n), k ≠ j → σ k = τ k) ∨ ∀ (k : Fin n), k ≠ j → σ (if k = i then j else if k = j then i else k) = τ k
    rcases this with e | e <;> [left; right] <;> grind
  --> ⊢ σ = τ ∨ σ * Equiv.swap i j = τ → ∀ (k : Fin n), k ≠ i → k ≠ j → σ k = τ k
  · rintro (rfl|rfl) k a b <;> simp [swap_apply_of_ne_of_ne a b]
lemma mz (c : ℝ) {a b : ℝ} (h : c ≠ 0 → a = b) : c*a = c*b := by by_cases z : c = 0; simp [z]; rw [h z]
def SD (c : Perm (Fin n) → ℝ) (φ : Fin n → Space → ℝ) := lc univ c fun σ => pr fun k => φ (σ k)
section
variable (c : Perm (Fin (n+1)) → ℝ) {φ : Fin (n+1) → Space → ℝ} (h : ∀ k, HH ee (φ k)) (o : ∀ σ τ, c σ * c τ ≠ 0 → ∀ k, ip (φ (σ k)) (φ (τ k)) = if σ k = τ k then 1 else 0)
include h o
lemma SD1 (i) (W : Space → ℝ) (I : ∀ F : Cf (n+1) → ℝ, Tm F → Integrable fun x => F x * W (x i)) :
    ∫ x, SD c φ x * SD c φ x * W (x i) = ∑ σ, c σ * c σ * ∫ t, φ (σ i) t * φ (σ i) t * W t := by
  rw [SD, lcsq _ _ _ fun a b => I _ ((prt fun k => (h _).b).mul (prb fun k => (h _).b))]
  --> ⊢ ∑ a, ∑ b, c a * c b * ∫ (x : Cf (n + 1)), pr (fun k => φ (a k)) x * pr (fun k => φ (b k)) x * W (x i) = …
  refine sum_congr rfl fun σ _ => ?_
  --> σ : Perm (Fin (n + 1));  x✝ : σ ∈ univ
  --> ⊢ ∑ b, c σ * c b * ∫ (x : Cf (n + 1)), pr (fun k => φ (σ k)) x * pr (fun k => φ (b k)) x * W (x i) = …
  have e (τ : Perm (Fin (n+1))) := mz (c σ * c τ) fun z => pr1 (fun k t => φ (σ k) t * φ (τ k) t) i W (fun k => σ k = τ k) fun k _ => o _ _ z _
  --> e : ∀ (τ : Perm (Fin (n + 1))), c σ * c τ * ∫ (x : Cf (n + 1)), pr (fun k t => φ (σ k) t * φ (τ k) t) x * W (x i) = c σ * c τ * if ∀ (k : Fin (n + 1)), k ≠ i → σ k = τ k then ∫ (t : Space), φ (σ i) t * φ (τ i) t * W t else 0
  simp only [prm, e, perm1]; /-> ⊢ (∑ x, c σ * c x * if σ = x then ∫ (t : Space), φ (σ i) t * φ (x i) t * W t else 0) = … -/ simp
lemma SD0 : ip (SD c φ) (SD c φ) = ∑ σ, c σ * c σ := by
  have := SD1 c h o 0 (fun _ => 1) fun F t => t.b.i.mul_const _
  --> this : ∫ (x : Cf (n + 1)), SD c φ x * SD c φ x * 1 = ∑ σ, c σ * c σ * ∫ (t : Space), φ (σ 0) t * φ (σ 0) t * 1
  simp only [mul_one] at this
  --> this : ∫ (x : Cf (n + 1)), SD c φ x * SD c φ x = ∑ x, c x * c x * ∫ (t : Space), φ (x 0) t * φ (x 0) t
  exact this.trans (sum_congr rfl fun σ _ => (mz _ fun z => (o σ σ z 0).trans (if_pos rfl)).trans (mul_one _))
lemma SDK (i) : KE (SD c φ) i = ∑ σ, c σ * c σ * TT (φ (σ i)) (φ (σ i)) := by
  have e (k) : ip (D (eN (i,k)) (SD c φ)) (D (eN (i,k)) (SD c φ)) = ∑ σ, c σ * c σ * ip (D (ee k) (φ (σ i))) (D (ee k) (φ (σ i))) := by
    rw [SD, Dlc fun σ => (prH fun k => h _).s, ip]
    --> ⊢ ∫ (x : Cf (n + 1)), lc univ c (fun i_1 => D (eN (i, k)) (pr fun k => φ (i_1 k))) x * lc univ c (fun i_1 => D (eN (i, k)) (pr fun k => φ (i_1 k))) x = …
    have := lcsq c (fun σ => D (eN (i,k)) (pr fun k => φ (σ k))) (fun _ => 1) fun a b => (((prH fun k => h _).d _).mi ((prH fun k => h _).d _).i).mul_const _
    --> this : ∫ (x : Cf (n + 1)), lc univ c (fun σ => D (eN (i, k)) (pr fun k => φ (σ k))) x * lc univ c (fun σ => D (eN (i, k)) (pr fun k => φ (σ k))) x * 1 = ∑ a, ∑ b, c a * c b * ∫ (x : Cf (n + 1)), D (eN (i, k)) (pr fun k => φ (a k)) x * D (eN (i, k)) (pr fun k => φ (b k)) x * 1
    simp only [mul_one] at this; rw [this]
    --> this : ∫ (x : Cf (n + 1)), … = ∑ x, ∑ x_1, c x * c x_1 * ∫ (x_2 : Cf (n + 1)), D (eN (i, k)) (pr fun k => φ (x k)) x_2 * D (eN (i, k)) (pr fun k => φ (x_1 k)) x_2
    --> ⊢ ∑ x, ∑ x_1, c x * c x_1 * ∫ (x_2 : Cf (n + 1)), D (eN (i, k)) (pr fun k => φ (x k)) x_2 * D (eN (i, k)) (pr fun k => φ (x_1 k)) x_2 = …
    refine sum_congr rfl fun σ _ => ?_
    --> σ : Perm (Fin (n + 1));  x✝ : σ ∈ univ
    --> ⊢ ∑ x, c σ * c x * ∫ (x_1 : Cf (n + 1)), D (eN (i, k)) (pr fun k => φ (σ k)) x_1 * D (eN (i, k)) (pr fun k => φ (x k)) x_1 = …
    have e (τ : Perm (Fin (n+1))) := mz (c σ * c τ) fun z => pr1 (fun j t => update (fun k => φ (σ k)) i (D (ee k) (φ (σ i))) j t * update (fun k => φ (τ k)) i (D (ee k) (φ (τ i))) j t) i (fun _ => 1) (fun k => σ k = τ k) fun k q => by simp only [update_of_ne q]; exact o _ _ z _
    --> e : ∀ (τ : Perm (Fin (n + 1))), c σ * c τ * ∫ (x : Cf (n + 1)), pr (fun j t => update (fun k => φ (σ k)) i (D (ee k) (φ (σ i))) j t * update (fun k => φ (τ k)) i (D (ee k) (φ (τ i))) j t) x * 1 = c σ * c τ * if ∀ (k : Fin (n + 1)), k ≠ i → σ k = τ k then ∫ (t : Space), update (fun k => φ (σ k)) i (D (ee k) (φ (σ i))) i t * update (fun k => φ (τ k)) i (D (ee k) (φ (τ i))) i t * 1 else 0
    simp only [mul_one, update_self] at e
    --> e : ∀ (τ : Perm (Fin (n + 1))), c σ * c τ * ∫ (x : Cf (n + 1)), … = c σ * c τ * if … then ∫ (t : Space), D (ee k) (φ (σ i)) t * D (ee k) (φ (τ i)) t else 0
    simp only [prD fun k => (h _).s, prm, e, perm1]; /-> ⊢ (∑ x, c σ * c x * if σ = x then ∫ (t : Space), D (ee k) (φ (σ i)) t * D (ee k) (φ (x i)) t else 0) = … -/ simp [ip]
  simp only [KE, e, TT, sum_div, mul_sum]; rw [sum_comm]; /-> ⊢ ∑ y, ∑ x, 1 / 2 * (c y * c y * ip (D (ee x) (φ (y i))) (D (ee x) (φ (y i)))) = ∑ x, ∑ i_1, c x * c x * (ip (D (ee i_1) (φ (x i))) (D (ee i_1) (φ (x i))) / 2) -/ scr
lemma SD2 {i j} (q : j ≠ i) : ∫ x, SD c φ x * SD c φ x * (1/‖x i - x j‖) = ∑ σ, (c σ * c σ * CI (fun t => φ (σ i) t * φ (σ i) t) (fun t => φ (σ j) t * φ (σ j) t) + c σ * c (σ * Equiv.swap i j) * CI (fun t => φ (σ i) t * φ (σ j) t) (fun t => φ (σ j) t * φ (σ i) t)) := by
  rw [SD, lcsq _ _ _ fun a b => ((prt fun k => (h _).b).mul (prb fun k => (h _).b)).i2 q]
  --> ⊢ ∑ a, ∑ b, c a * c b * ∫ (x : Cf (n + 1)), pr (fun k => φ (a k)) x * pr (fun k => φ (b k)) x * (1 / ‖x i - x j‖) = …
  refine sum_congr rfl fun σ _ => ?_
  --> σ : Perm (Fin (n + 1));  x✝ : σ ∈ univ
  --> ⊢ ∑ b, c σ * c b * ∫ (x : Cf (n + 1)), pr (fun k => φ (σ k)) x * pr (fun k => φ (b k)) x * (1 / ‖x i - x j‖) = … + …
  have e (τ : Perm (Fin (n+1))) := mz (c σ * c τ) fun z => pr2 (fun k => (h (σ k)).b.mul (h (τ k)).b) q (fun k => σ k = τ k) fun k => o _ _ z _
  --> e : ∀ (τ : Perm (Fin (n + 1))), c σ * c τ * ∫ (x : Cf (n + 1)), pr (fun k x => φ (σ k) x * φ (τ k) x) x * (1 / ‖x i - x j‖) = c σ * c τ * if ∀ (k : Fin (n + 1)), k ≠ i → k ≠ j → σ k = τ k then CI (fun x => φ (σ i) x * φ (τ i) x) fun x => φ (σ j) x * φ (τ j) x else 0
  simp only [prm, e, perm2]
  --> ⊢ (∑ x, c σ * c x * if σ = x ∨ σ * Equiv.swap i j = x then CI (fun x_1 => φ (σ i) x_1 * φ (x i) x_1) fun x_1 => φ (σ j) x_1 * φ (x j) x_1 else 0) = …
  rw [Fintype.sum_eq_add σ (σ * Equiv.swap i j) (by simp [q.symm]) fun τ k => by simp [k.1.symm, k.2.symm]]; /-> ⊢ ((c σ * c σ * if σ = σ ∨ σ * Equiv.swap i j = σ then CI (fun x => φ (σ i) x * φ (σ i) x) fun x => φ (σ j) x * φ (σ j) x else 0) + c σ * c (σ * Equiv.swap i j) * if σ = σ * Equiv.swap i j ∨ σ * Equiv.swap i j = σ * Equiv.swap i j then CI (fun x => φ (σ i) x * φ ((σ * Equiv.swap i j) i) x) fun x => φ (σ j) x * φ ((σ * Equiv.swap i j) j) x else 0) = … -/ simp
end
open Filter Topology in
lemma ritz {u} {ψ : Cf (n+1) → ℝ} (h : HH eN ψ) (t : Tm ψ) (A : Pauli u ψ) (p : 0 < ip ψ ψ) {Q : ℝ}
    (q : ∀ f, (molecule (n+1) u nuclei).IsState f → Q ≤ (molecule (n+1) u nuclei).energy f) : Q * ip ψ ψ ≤ ∑ i, KE ψ i + ∫ x, VV x * ψ x^2 := by
  have S {f : Cf (n+1) → ℝ} (c : CC f) (A : Pauli u f) (p : 0 < ∫ x, f x^2) : Q * ∫ x, f x^2 ≤ ∑ i, KE f i + ∫ x, VV x * f x^2 := by
    obtain ⟨s, hs⟩ : ∃ s : ℝ, s^2 = (∫ x, f x^2)⁻¹ := ⟨_, sq_sqrt (inv_pos.2 p).le⟩
    have k : CC fun x => s * f x := ⟨contDiff_const.mul c.s, c.c.mul_left⟩
    have := q _ ⟨k.s, k.c, fun i j a b x => by simp only [A i j a b, mul_neg], by simp only [mul_pow, integral_const_mul, hs, inv_mul_cancel₀ p.ne']⟩
    --> this : Q ≤ (molecule (n + 1) u nuclei).energy fun x => s * f x
    have d (v x) : D v (fun x => s * f x) x = s * D v f x := by rw [Dmul contDiff_const c.s]; /-> ⊢ s * D v f x + f x * D v (fun x => s) x = s * D v f x -/ simp [D]
    rw [ene k] at this
    --> this : Q ≤ ∑ i, KE (fun x => s * f x) i + ∫ (x : Cf (n + 1)), VV x * (s * f x) ^ 2
    simp only [KE, ip, ← sq, d, mul_pow, mul_left_comm _ (s^2), integral_const_mul, ← mul_sum, ← mul_add] at this ⊢
    --> this : Q ≤ s ^ 2 * ((1 / 2 * ∑ i, ∑ i_1, ∫ (a : Cf (n + 1)), D (eN (i, i_1)) f a ^ 2) + ∫ (a : Cf (n + 1)), VV a * f a ^ 2)
    --> ⊢ Q * ∫ (x : Cf (n + 1)), f x ^ 2 ≤ (1 / 2 * ∑ i, ∑ k, ∫ (x : Cf (n + 1)), D (eN (i, k)) f x ^ 2) + ∫ (x : Cf (n + 1)), VV x * f x ^ 2
    rwa [hs, le_inv_mul_iff₀' p] at this
  obtain ⟨b, c, b1⟩ := bump
  --> b : Space → ℝ;  c : CC b;  b1 : b 0 = 1
  have C : CC (pr fun _ : Fin (n+1) => b) := ⟨(prH fun _ => c.h).s, .intro (isCompact_univ_pi fun _ => c.c) fun x hx => by
    --> x : Cf (n + 1);  hx : x ∉ Set.univ.pi fun x => tsupport b  ⊢ pr (fun x => b) x = 0
    simp only [Set.mem_univ_pi, not_forall] at hx
    --> hx : ∃ x_1, x x_1 ∉ tsupport b
    obtain ⟨i, hi⟩ := hx
    --> i : Fin (n + 1);  hi : x i ∉ tsupport b
    exact prod_eq_zero (mem_univ i) (image_eq_zero_of_notMem_tsupport hi)⟩
  --> C : CC (pr fun x => b)
  have C1 : pr (fun _ : Fin (n+1) => b) 0 = 1 := by simp [pr, b1]
  --> C1 : pr (fun x => b) 0 = 1
  have t1 := cutT C C1 h.s (W := fun _ => 1) (by simpa [sq] using h.b.mi h.b.i)
  --> t1 : Tendsto (fun n_1 => ∫ (x : Cf (n + 1)), 1 * cut (pr fun x => b) ψ n_1 x ^ 2) atTop (𝓝 (∫ (x : Cf (n + 1)), 1 * ψ x ^ 2))
  have t2 (p) := cutD C C1 h.s h.b (h.d p) (W := fun _ => 1) continuous_const ⟨1, by simp⟩
  --> t2 : ∀ (p : Fin (n + 1) × Fin 3), Tendsto (fun n_1 => ∫ (x : Cf (n + 1)), 1 * D (eN p) (cut (pr fun x => b) ψ n_1) x ^ 2) atTop (𝓝 (∫ (x : Cf (n + 1)), 1 * D (eN p) ψ x ^ 2))
  simp only [one_mul] at t1 t2
  --> t1 : Tendsto (fun n_1 => ∫ (x : Cf (n + 1)), cut (pr fun x => b) ψ n_1 x ^ 2) atTop (𝓝 (∫ (x : Cf (n + 1)), ψ x ^ 2))
  --> t2 : ∀ (p : Fin (n + 1) × Fin 3), Tendsto (fun n_1 => ∫ (x : Cf (n + 1)), …) atTop (𝓝 (∫ (x : Cf (n + 1)), D (eN p) ψ x ^ 2))
  simp only [KE, ip, ← sq] at S p ⊢
  --> S : ∀ {f : Cf (n + 1) → ℝ}, CC f → Pauli u f → 0 < ∫ (x : Cf (n + 1)), f x ^ 2 → Q * ∫ (x : Cf (n + 1)), f x ^ 2 ≤ (∑ i, 1 / 2 * ∑ k, ∫ (x : Cf (n + 1)), D (eN (i, k)) f x ^ 2) + ∫ (x : Cf (n + 1)), VV x * f x ^ 2
  --> p : 0 < ∫ (x : Cf (n + 1)), ψ x ^ 2
  --> ⊢ Q * ∫ (x : Cf (n + 1)), ψ x ^ 2 ≤ (∑ i, 1 / 2 * ∑ k, ∫ (x : Cf (n + 1)), D (eN (i, k)) ψ x ^ 2) + ∫ (x : Cf (n + 1)), VV x * ψ x ^ 2
  refine le_of_tendsto_of_tendsto (t1.const_mul Q) ((tendsto_finset_sum _ fun i _ => (tendsto_finset_sum _ fun k _ => t2 (i,k)).const_mul _).add (cutT C C1 h.s (VVH t).1))
    ((t1.eventually (lt_mem_nhds p)).mono fun m hm => S (cutC C h.s m) (fun i j a e x => ?_) hm)
  --> m : ℕ;  hm : 0 < ∫ (x : Cf (n + 1)), cut (pr fun x => b) ψ m x ^ 2;  i j : Fin (n + 1);  a : i ≠ j
  --> e : ↑i < u ↔ ↑j < u;  x : Fin (n + 1) → Space
  --> ⊢ cut (pr fun x => b) ψ m (x ∘ ⇑(Equiv.swap i j)) = -cut (pr fun x => b) ψ m x
  simp only [cut, A i j a e, mul_neg]; congr 2
  --> ⊢ pr (fun x => b) ((1 / (↑m + 1)) • x ∘ ⇑(Equiv.swap i j)) = pr (fun x => b) ((1 / (↑m + 1)) • x)
  exact Equiv.prod_comp (Equiv.swap i j) fun k => b ((1/(m+1):ℝ) • x k)
lemma slater {u} {φ : Fin (n+1) → Space → ℝ} (h : ∀ k, HH ee (φ k)) (o0 : ∀ a b : Fin (n+1), (a.val < u ↔ b.val < u) → ip (φ a) (φ b) = if a = b then 1 else 0) {Q : ℝ}
    (q : ∀ f, (molecule (n+1) u nuclei).IsState f → Q ≤ (molecule (n+1) u nuclei).energy f) (J : Fin (n+1) → Fin (n+1) → ℝ)
    (hJ : ∀ a b, J a b = CI (fun t => φ a t * φ a t) (fun t => φ b t * φ b t) - if (a.val < u ↔ b.val < u) then CI (fun t => φ a t * φ b t) (fun t => φ b t * φ a t) else 0) (sJ : ∀ a b, J a b = J b a) :
    Q ≤ Enn + ∑ i, (TT (φ i) (φ i) - ∑ a ∈ range 6, ZZ a * ∫ t, φ i t * φ i t * (1/‖t - P a‖)) + (∑ a, ∑ b, J a b)/2 := by
  classical
  let ok (σ : Perm (Fin (n+1))) := ∀ k, (σ k).val < u ↔ k.val < u
  let c (σ : Perm (Fin (n+1))) : ℝ := if ok σ then (Perm.sign σ : ℤ) else 0
  have cs (σ) {i j : Fin (n+1)} (a : i ≠ j) (e : i.val < u ↔ j.val < u) : c (σ * Equiv.swap i j) = -c σ := by
    have : ok (σ * Equiv.swap i j) ↔ ok σ := (Equiv.swap i j).forall_congr fun k => by
      --> k : Fin (n + 1)
      --> ⊢ (↑((σ * Equiv.swap i j) k) < u ↔ ↑k < u) ↔ (↑(σ ((Equiv.swap i j) k)) < u ↔ ↑((Equiv.swap i j) k) < u)
      have : (Equiv.swap i j k).val < u ↔ k.val < u := by rw [swap_apply_def]; clear * - e; /-> ⊢ ↑(if k = i then j else if k = j then i else k) < u ↔ ↑k < u -/ grind
      rw [this]; /-> ⊢ (↑((σ * Equiv.swap i j) k) < u ↔ ↑k < u) ↔ (↑(σ ((Equiv.swap i j) k)) < u ↔ ↑k < u) -/ rfl
    simp only [c, this]; /-> ⊢ (if ok σ then ↑↑(Perm.sign (σ * Equiv.swap i j)) else 0) = -if ok σ then ↑↑(Perm.sign σ) else 0 -/ split_ifs <;> simp [a]
  have okc {σ} (z : c σ ≠ 0) : ok σ := by_contra fun k => z (if_neg k)
  have o (σ τ) (z : c σ * c τ ≠ 0) (k) := o0 (σ k) (τ k) ((okc (left_ne_zero_of_mul z) k).trans (okc (right_ne_zero_of_mul z) k).symm)
  --> o : ∀ (σ τ : Perm (Fin (n + 1))), c σ * c τ ≠ 0 → ∀ (k : Fin (n + 1)), ip (φ (σ k)) (φ (τ k)) = if σ k = τ k then 1 else 0
  have A : Pauli u (SD c φ) := fun i j a e x => by
    --> i j : Fin (n + 1);  a : i ≠ j;  e : ↑i < u ↔ ↑j < u;  x : Fin (n + 1) → Space
    --> ⊢ SD c φ (x ∘ ⇑(Equiv.swap i j)) = -SD c φ x
    simp only [SD, lc]; rw [← Equiv.sum_comp (Equiv.mulRight (Equiv.swap i j)), ← sum_neg_distrib]
    --> ⊢ ∑ i_1, c ((Equiv.mulRight (Equiv.swap i j)) i_1) * pr (fun k => φ (((Equiv.mulRight (Equiv.swap i j)) i_1) k)) (x ∘ ⇑(Equiv.swap i j)) = ∑ x_1, -(c x_1 * pr (fun k => φ (x_1 k)) x)
    refine sum_congr rfl fun σ _ => ?_
    --> σ : Perm (Fin (n + 1));  x✝ : σ ∈ univ
    --> ⊢ c ((Equiv.mulRight (Equiv.swap i j)) σ) * pr (fun k => φ (((Equiv.mulRight (Equiv.swap i j)) σ) k)) (x ∘ ⇑(Equiv.swap i j)) = -(c σ * pr (fun k => φ (σ k)) x)
    simp only [coe_mulRight, cs σ a e, neg_mul]; congr 2
    --> ⊢ pr (fun k => φ ((σ * Equiv.swap i j) k)) (x ∘ ⇑(Equiv.swap i j)) = pr (fun k => φ (σ k)) x
    exact Equiv.prod_comp (Equiv.swap i j) fun k => φ (σ k) (x k)
  have p : 0 < ∑ σ, c σ * c σ := sum_pos' (fun _ _ => mul_self_nonneg _) ⟨1, mem_univ _, by simp [c, ok]⟩
  have t : Tm (SD c φ) := .lc fun σ => prt fun k => (h _).b
  have r := ritz (ψ := SD c φ) (.lc fun σ => prH fun k => h _) t A (by rwa [SD0 c h o]) q
  --> r : Q * ip (SD c φ) (SD c φ) ≤ ∑ i, KE (SD c φ) i + ∫ (x : Cf (n + 1)), VV x * SD c φ x ^ 2
  have S (f : Fin (n+1) → ℝ) : ∑ i, ∑ σ, c σ * c σ * f (σ i) = (∑ σ, c σ * c σ) * ∑ i, f i := by
    rw [sum_comm, sum_mul]; sc1; /-> x✝¹ : Perm (Fin (n + 1));  x✝ : x✝¹ ∈ univ  ⊢ ∑ x, c x✝¹ * c x✝¹ * f (x✝¹ x) = c x✝¹ * c x✝¹ * ∑ i, f i -/ rw [← mul_sum, Equiv.sum_comp]
  have e1 : ∑ i, NE (SD c φ) i = (∑ σ, c σ * c σ) * ∑ i, ∑ a ∈ range 6, ZZ a * ∫ t, φ i t * φ i t * (1/‖t - P a‖) := by
    rw [← S]; refine sum_congr rfl fun i _ => ?_
    --> i : Fin (n + 1);  x✝ : i ∈ univ
    --> ⊢ NE (SD c φ) i = ∑ σ, c σ * c σ * ∑ a ∈ range 6, ↑(ZZ a) * ∫ (t : Space), φ (σ i) t * φ (σ i) t * (1 / ‖t - P a‖)
    have e (a) := SD1 c h o i (fun t => 1/‖t - P a‖) fun F t => t.i1 i _
    --> e : ∀ (a : ℕ), ∫ (x : Cf (n + 1)), SD c φ x * SD c φ x * (1 / ‖x i - P a‖) = ∑ σ, c σ * c σ * ∫ (t : Space), φ (σ i) t * φ (σ i) t * (1 / ‖t - P a‖)
    simp only [NE, e, mul_sum]; rw [sum_comm]; /-> ⊢ ∑ y, ∑ x ∈ range 6, ↑(ZZ x) * (c y * c y * ∫ (t : Space), φ (y i) t * φ (y i) t * (1 / ‖t - P x‖)) = ∑ x, ∑ i_1 ∈ range 6, c x * c x * (↑(ZZ i_1) * ∫ (t : Space), φ (x i) t * φ (x i) t * (1 / ‖t - P i_1‖)) -/ scr
  have e2 : EE (SD c φ) = (∑ σ, c σ * c σ) * ((∑ a, ∑ b, J a b)/2) := by
    trans ∑ i, ∑ j ∈ Iio i, ∑ σ, c σ * c σ * J (σ i) (σ j)
    --> ⊢ EE (SD c φ) = ∑ i, ∑ j < i, ∑ σ, c σ * c σ * J (σ i) (σ j)
    · refine sum_congr rfl fun i _ => sum_congr rfl fun j hj => ?_
      --> i : Fin (n + 1);  x✝ : i ∈ univ;  j : Fin (n + 1);  hj : j ∈ Iio i
      --> ⊢ ∫ (x : Cf (n + 1)), SD c φ x * SD c φ x * (1 / ‖x i - x j‖) = ∑ σ, c σ * c σ * J (σ i) (σ j)
      have ne := (mem_Iio.1 hj).ne
      --> ne : j ≠ i
      rw [SD2 c h o ne]; refine sum_congr rfl fun σ _ => ?_
      --> σ : Perm (Fin (n + 1));  x✝ : σ ∈ univ
      --> ⊢ ((c σ * c σ * CI (fun t => φ (σ i) t * φ (σ i) t) fun t => φ (σ j) t * φ (σ j) t) + c σ * c (σ * Equiv.swap i j) * CI (fun t => φ (σ i) t * φ (σ j) t) fun t => φ (σ j) t * φ (σ i) t) = c σ * c σ * J (σ i) (σ j)
      by_cases k : ok σ
      --> k : ok σ
      · simp only [hJ, k i, k j]; split_ifs with e
        --> e : ↑i < u ↔ ↑j < u
        --> ⊢ … = c σ * c σ * ((CI (fun t => φ (σ i) t * φ (σ i) t) fun t => φ (σ j) t * φ (σ j) t) - CI (fun t => φ (σ i) t * φ (σ j) t) fun t => φ (σ j) t * φ (σ i) t)
        · rw [cs σ ne.symm e]; /-> ⊢ (… + c σ * -c σ * …) = … -/ ring
        --> e : ¬(↑i < u ↔ ↑j < u)
        --> ⊢ … = c σ * c σ * ((CI (fun t => φ (σ i) t * φ (σ i) t) fun t => φ (σ j) t * φ (σ j) t) - 0)
        · rw [show c (σ * Equiv.swap i j) = 0 from if_neg fun z => e (by have := z j; rwa [Perm.mul_apply, swap_apply_right, k i] at this)]; /-> ⊢ (… + c σ * 0 * …) = … -/ ring
      --> k : ¬ok σ
      · rw [show c σ = 0 from if_neg k]; /-> ⊢ ((0 * 0 * …) + 0 * c (σ * Equiv.swap i j) * …) = 0 * 0 * J (σ i) (σ j) -/ ring
    --> ⊢ ∑ i, ∑ j < i, ∑ σ, c σ * c σ * J (σ i) (σ j) = (∑ σ, c σ * c σ) * ((∑ a, ∑ b, J a b) / 2)
    rw [sum_congr rfl fun _ _ => sum_comm, sum_comm, sum_mul]; refine sum_congr rfl fun σ _ => ?_
    --> σ : Perm (Fin (n + 1));  x✝ : σ ∈ univ
    --> ⊢ ∑ x, ∑ x_1 < x, c σ * c σ * J (σ x) (σ x_1) = c σ * c σ * ((∑ a, ∑ b, J a b) / 2)
    simp only [← mul_sum]; congr 1
    --> ⊢ ∑ i, ∑ i_1 < i, J (σ i) (σ i_1) = (∑ a, ∑ b, J a b) / 2
    have := pairs (fun i j => J (σ i) (σ j)) fun _ _ => sJ _ _
    --> this : ∑ i, ∑ j, J (σ i) (σ j) = 2 * ∑ i, ∑ j < i, J (σ i) (σ j) + ∑ i, J (σ i) (σ i)
    simp only [show ∀ a, J a a = 0 by simp [hJ], sum_const_zero, Equiv.sum_comp σ (J _), Equiv.sum_comp σ fun a => ∑ b, J a b] at this; /-> this : ∑ i, ∑ b, J i b = 2 * ∑ i, ∑ j < i, J (σ i) (σ j) + 0 -/ linarith
  rw [(VVH t).2, SD0 c h o, e1, e2] at r
  --> r : Q * ∑ σ, c σ * c σ ≤ ∑ i, KE (SD c φ) i + (((∑ σ, c σ * c σ) * ((∑ a, ∑ b, J a b) / 2) - (∑ σ, c σ * c σ) * ∑ i, ∑ a ∈ range 6, ↑(ZZ a) * ∫ (t : Space), φ i t * φ i t * (1 / ‖t - P a‖)) + Enn * ∑ σ, c σ * c σ)
  simp only [SDK c h o, S fun i => TT (φ i) (φ i)] at r
  --> r : Q * ∑ σ, c σ * c σ ≤ (∑ σ, c σ * c σ) * ∑ i, TT (φ i) (φ i) + …
  refine le_of_mul_le_mul_right ?_ p
  --> ⊢ Q * ∑ σ, c σ * c σ ≤ (… + (∑ a, ∑ b, J a b) / 2) * ∑ σ, c σ * c σ
  rw [sum_sub_distrib]; /-> ⊢ Q * ∑ σ, c σ * c σ ≤ (Enn + (∑ x, TT (φ x) (φ x) - ∑ x, ∑ a ∈ range 6, ↑(ZZ a) * ∫ (t : Space), φ x t * φ x t * (1 / ‖t - P a‖)) + (∑ a, ∑ b, J a b) / 2) * ∑ σ, c σ * c σ -/ linarith only [r]
end
def ob (c : ℕ → ℝ) := lc (range nH) c (gg 2)
lemma obh (c) : HH ee (ob c) := .lc (ggh 2)
lemma obip (c d) : ip (ob c) (ob d) = ∑ p ∈ range nH, ∑ q ∈ range nH, c p * ps 2 p q * d q := by
  rw [ob, ipl (ggb 2) (obh d).b]; simp only [ob, ipr (ggb 2) (ggb _ _), ove, mul_sum, ov, ps]; /-> ⊢ ∑ x ∈ range nH, ∑ i ∈ range nH, c x * (d i * hk (gv 2 x + gv 2 i) (dd (gp 2 x) (gp 2 i))) = ∑ p ∈ range nH, ∑ q ∈ range nH, c p * hk (gv 2 p + gv 2 q) (dd (gp 2 p) (gp 2 q)) * d q -/ scr
lemma cgn (a) : ip (ob (CG a)) (ob (CG a)) = CG a nH := by rw [obip, CG.eq_1 a nH, if_neg (lt_irrefl _)]
lemma cgo (H : ∀ a < 14, 0 < CG a nH) (a) : a < 14 → ∀ b < a, ip (ob (CG a)) (ob (CG b)) = 0 := by
  induction a using Nat.strong_induction_on with | _ a ih => ?_
  --> ih : ∀ m < a, m < 14 → ∀ b < m, ip (ob (CG m)) (ob (CG b)) = 0
  intro ha b hb
  --> ha : a < 14;  b : ℕ;  hb : b < a
  have s (b) : ∑ q ∈ range nH, CG b q * CS a q = ip (ob (C0 a)) (ob (CG b)) := by
    rw [obip, sum_comm]; simp only [CS, mul_sum]; /-> ⊢ ∑ q ∈ range nH, ∑ i ∈ range nH, CG b q * (C0 a i * ps 2 i q) = ∑ y ∈ range nH, ∑ x ∈ range nH, C0 a x * ps 2 x y * CG b y -/ scr
  have e : ob (CG a) = fun x => ob (C0 a) x - lc (range a) (fun b => ip (ob (C0 a)) (ob (CG b)) / CG b nH) (fun b => ob (CG b)) x := by
    ext x
    --> x : Space  ⊢ ob (CG a) x = …
    rw [ob, lc, sum_congr rfl fun p h => by rw [CG, if_pos (mem_range.1 h)]]
    --> ⊢ ∑ p ∈ range nH, (C0 a p - ∑ b ∈ range a, (∑ q ∈ range nH, CG b q * CS a q) / CG b nH * CG b p) * gg 2 p x = …
    simp only [s, sub_mul, sum_sub_distrib, sum_mul]; congr 1
    --> ⊢ ∑ x_1 ∈ range nH, ∑ i ∈ range a, ip (ob (C0 a)) (ob (CG i)) / CG i nH * CG i x_1 * gg 2 x_1 x = …
    rw [sum_comm]; simp only [mul_assoc, ← mul_sum]; /-> ⊢ ∑ x_1 ∈ range a, ip (ob (C0 a)) (ob (CG x_1)) / CG x_1 nH * ∑ i ∈ range nH, CG x_1 i * gg 2 i x = … -/ rfl
  rw [e, ipsl (obh _).b (.lc fun _ => (obh _).b) (obh _).b, ipl (fun _ => (obh _).b) (obh _).b, sum_eq_single_of_mem b (mem_range.2 hb), cgn, div_mul_cancel₀ _ (H b (by omega)).ne', sub_self]
  --> ⊢ ∀ b_1 ∈ range a, b_1 ≠ b → ip (ob (C0 a)) (ob (CG b_1)) / CG b_1 nH * ip (ob (CG b_1)) (ob (CG b)) = 0
  intro c hc ne; rw [mem_range] at hc
  --> c : ℕ;  hc : c < a;  ne : c ≠ b
  --> ⊢ ip (ob (C0 a)) (ob (CG c)) / CG c nH * ip (ob (CG c)) (ob (CG b)) = 0
  rcases ne.lt_or_gt with l | l
  --> l : c < b
  · rw [ipc (ob (CG c)), ih b hb (by omega) c l, mul_zero]
  --> l : b < c
  · rw [ih c hc (by omega) b l, mul_zero]
lemma coo (H : ∀ a < 14, 0 < CG a nH) {a b} (ha : a < 14) (hb : b < 14) : ip (ob (CO a)) (ob (CO b)) = if a = b then 1 else 0 := by
  have : ip (ob (CO a)) (ob (CO b)) = ip (ob (CG a)) (ob (CG b)) / (√(CG a nH) * √(CG b nH)) := by
    simp only [obip, CO, sum_div]; /-> ⊢ ∑ p ∈ range nH, ∑ q ∈ range nH, CG a p / √(CG a nH) * ps 2 p q * (CG b q / √(CG b nH)) = ∑ x ∈ range nH, ∑ i ∈ range nH, CG a x * ps 2 x i * CG b i / (√(CG a nH) * √(CG b nH)) -/ scr
  rw [this]; rcases lt_trichotomy a b with l | rfl | l
  --> l : a < b  ⊢ ip (ob (CG a)) (ob (CG b)) / (√(CG a nH) * √(CG b nH)) = if a = b then 1 else 0
  · rw [ipc, cgo H b hb a l]; /-> ⊢ 0 / (√(CG a nH) * √(CG b nH)) = if a = b then 1 else 0 -/ simp [l.ne]
  --> hb : a < 14
  --> this : ip (ob (CO a)) (ob (CO a)) = ip (ob (CG a)) (ob (CG a)) / (√(CG a nH) * √(CG a nH))
  --> ⊢ ip (ob (CG a)) (ob (CG a)) / (√(CG a nH) * √(CG a nH)) = if a = a then 1 else 0
  · rw [cgn, mul_self_sqrt (H a ha).le, div_self (H a ha).ne']; /-> ⊢ 1 = if a = a then 1 else 0 -/ simp
  --> l : b < a  ⊢ ip (ob (CG a)) (ob (CG b)) / (√(CG a nH) * √(CG b nH)) = if a = b then 1 else 0
  · rw [cgo H a ha b l]; simp [l.ne']
def pq : Finset (ℕ × ℕ) := range nH ×ˢ range nH
lemma obW (c d) {W : Space → ℝ} {w : ℕ → ℕ → ℝ} (h : ∀ p q, HI (fun t => G (pv 2 p q) (md 2 p 2 q) t * W t) (w p q)) :
    ∫ t, ob c t * ob d t * W t = ∑ p ∈ pq, c p.1 * d p.2 * ps 2 p.1 p.2 * w p.1 p.2 :=
  ((HI.sum pq fun p _ => (h p.1 p.2).cm (c p.1 * d p.2 * ps 2 p.1 p.2)).cg fun t => by
    --> ⊢ ob c t * ob d t * W t = ∑ i ∈ pq, c i.1 * d i.2 * ps 2 i.1 i.2 * (G (pv 2 i.1 i.2) (md 2 i.1 2 i.2) t * W t)
    unfold ob lc; rw [sum_mul_sum]; simp only [sum_mul, pq, sum_product]; sc1; sc1; rw [mul_mul_mul_comm (c _), ggp]; ring).2
def ER (p q r s : ℕ) := ps 2 p q * ps 2 r s * pot (pv 2 p q + pv 2 r s) (d4 2 p q 2 r s)
lemma ER1 (p q r s) : ER p q r s = ER r s p q := by simp only [ER, ← d4e]; rw [dsc, add_comm]; /-> ⊢ ps 2 p q * ps 2 r s * pot (pv 2 r s + pv 2 p q) (ds (md 2 r 2 s) (md 2 p 2 q)) = ps 2 r s * ps 2 p q * pot (pv 2 r s + pv 2 p q) (ds (md 2 r 2 s) (md 2 p 2 q)) -/ ring
lemma ER2 (p q r s) : ER p q r s = ER q p r s := by
  simp only [ER, ps, pv, d4, px, mx, ← dde, dsc (P (gp 2 p)), add_comm (gv 2 p), mul_comm (gv 2 p) (gv 2 q), add_comm (gv 2 p * pt _ _)]
lemma ER3 (p q r s) : ER p q r s = ER p q s r := by rw [ER1, ER2, ER1]
def C4 (a b c d : ℕ) := ∑ p ∈ pq, ∑ r ∈ pq, CO a p.1 * CO b p.2 * CO c r.1 * CO d r.2 * ER p.1 p.2 r.1 r.2
lemma C4s (a b c d) : C4 a b c d = C4 c d a b := by unfold C4; rw [sum_comm]; sc1; sc1; rw [ER1]; /-> x✝³ : ℕ × ℕ;  x✝² : x✝³ ∈ pq;  x✝¹ : ℕ × ℕ;  x✝ : x✝¹ ∈ pq  ⊢ CO a x✝¹.1 * CO b x✝¹.2 * CO c x✝³.1 * CO d x✝³.2 * ER x✝³.1 x✝³.2 x✝¹.1 x✝¹.2 = CO c x✝³.1 * CO d x✝³.2 * CO a x✝¹.1 * CO b x✝¹.2 * ER x✝³.1 x✝³.2 x✝¹.1 x✝¹.2 -/ ring
lemma C4e (a b c d) : CI (fun t => ob (CO a) t * ob (CO b) t) (fun t => ob (CO c) t * ob (CO d) t) = C4 a b c d := by
  have e (s) := obW (CO a) (CO b) fun p q => ⟨GinvI (pv0 2 p q) _ s, Ginv (pv0 2 p q) _ s⟩
  --> e : ∀ (s : Space), ∫ (t : Space), ob (CO a) t * ob (CO b) t * (1 / ‖t - s‖) = ∑ p ∈ pq, CO a p.1 * CO b p.2 * ps 2 p.1 p.2 * pot (pv 2 p.1 p.2) (ds (md 2 p.1 2 p.2) s)
  simp only [CI, e]
  --> ⊢ ∫ (s : Space), ob (CO c) s * ob (CO d) s * ∑ p ∈ pq, CO a p.1 * CO b p.2 * ps 2 p.1 p.2 * pot (pv 2 p.1 p.2) (ds (md 2 p.1 2 p.2) s) = C4 a b c d
  rw [obW _ _ fun r s => (HI.sum pq fun p _ => HI.cm ⟨GpotI (pv0 2 r s) (pv0 2 p.1 p.2) (md 2 r 2 s) (md 2 p.1 2 p.2), Gpot (pv0 2 r s) (pv0 2 p.1 p.2) _ _⟩ (CO a p.1 * CO b p.2 * ps 2 p.1 p.2)).cg fun t => ?_]
  --> ⊢ ∑ p ∈ pq, CO c p.1 * CO d p.2 * ps 2 p.1 p.2 * ∑ i ∈ pq, CO a i.1 * CO b i.2 * ps 2 i.1 i.2 * pot (pv 2 p.1 p.2 + pv 2 i.1 i.2) (ds (md 2 p.1 2 p.2) (md 2 i.1 2 i.2)) = C4 a b c d
  · rw [C4s]; simp only [C4, mul_sum, ER, d4e]; /-> ⊢ ∑ x ∈ pq, ∑ i ∈ pq, CO c x.1 * CO d x.2 * ps 2 x.1 x.2 * (CO a i.1 * CO b i.2 * ps 2 i.1 i.2 * pot (pv 2 x.1 x.2 + pv 2 i.1 i.2) (d4 2 x.1 x.2 2 i.1 i.2)) = ∑ p ∈ pq, ∑ r ∈ pq, CO c p.1 * CO d p.2 * CO a r.1 * CO b r.2 * (ps 2 p.1 p.2 * ps 2 r.1 r.2 * pot (pv 2 p.1 p.2 + pv 2 r.1 r.2) (d4 2 p.1 p.2 2 r.1 r.2)) -/ scr
  --> r s : ℕ;  t : Space
  --> ⊢ G (pv 2 r s) (md 2 r 2 s) t * ∑ p ∈ pq, CO a p.1 * CO b p.2 * ps 2 p.1 p.2 * pot (pv 2 p.1 p.2) (ds (md 2 p.1 2 p.2) t) = ∑ i ∈ pq, CO a i.1 * CO b i.2 * ps 2 i.1 i.2 * (G (pv 2 r s) (md 2 r 2 s) t * pot (pv 2 i.1 i.2) (ds t (md 2 i.1 2 i.2)))
  · simp only [mul_sum, dsc t]; /-> ⊢ ∑ i ∈ pq, G (pv 2 r s) (md 2 r 2 s) t * (CO a i.1 * CO b i.2 * ps 2 i.1 i.2 * pot (pv 2 i.1 i.2) (ds (md 2 i.1 2 i.2) t)) = ∑ x ∈ pq, CO a x.1 * CO b x.2 * ps 2 x.1 x.2 * (G (pv 2 r s) (md 2 r 2 s) t * pot (pv 2 x.1 x.2) (ds (md 2 x.1 2 x.2) t)) -/ scr
lemma E1e : ∑ i ∈ range 14, (TT (ob (CO i)) (ob (CO i)) - ∑ a ∈ range 6, ZZ a * ∫ t, ob (CO i) t * ob (CO i) t * (1/‖t - P a‖)) = E1 := by
  simp only [E1, DH, sum_mul]; rw [s3]; refine sum_congr rfl fun i _ => ?_
  --> i : ℕ;  x✝ : i ∈ range 14
  --> ⊢ TT (ob (CO i)) (ob (CO i)) - … = ∑ i_1 ∈ range nH, ∑ j ∈ range nH, CO i i_1 * CO i j * (ki 2 i_1 2 j - ∑ a ∈ range 6, ↑(ZZ a) * (ps 2 i_1 j * pot (pv 2 i_1 j) (d3 a 2 i_1 2 j)))
  simp only [mul_sub, sum_sub_distrib]; congr 1
  --> ⊢ TT (ob (CO i)) (ob (CO i)) = ∑ x ∈ range nH, ∑ x_1 ∈ range nH, CO i x * CO i x_1 * ki 2 x 2 x_1
  · have e (p q) : ki 2 p 2 q = TT (gg 2 p) (gg 2 q) := by rw [← kie]; /-> ⊢ ip (ll 2 p) (gg 2 q) = TT (gg 2 p) (gg 2 q) -/ exact (TG (gv0 _ _) _ (ggh _ _)).symm
    simp only [e, TT, ob, Dlc fun i => (ggh 2 i).s]
    --> ⊢ (∑ x, ip (lc (range nH) (CO i) fun i => D (ee x) (gg 2 i)) (lc (range nH) (CO i) fun i => D (ee x) (gg 2 i))) / 2 = ∑ x ∈ range nH, ∑ x_1 ∈ range nH, CO i x * CO i x_1 * ((∑ k, ip (D (ee k) (gg 2 x)) (D (ee k) (gg 2 x_1))) / 2)
    have f (k) : ip (lc (range nH) (CO i) fun p => D (ee k) (gg 2 p)) (lc (range nH) (CO i) fun p => D (ee k) (gg 2 p)) = ∑ p ∈ range nH, CO i p * ∑ q ∈ range nH, CO i q * ip (D (ee k) (gg 2 p)) (D (ee k) (gg 2 q)) := by
      have b (p) := (ggh 2 p).d k
      --> b : ∀ (p : ℕ), BI (D (ee k) (gg 2 p))
      rw [ipl b (.lc b)]; /-> ⊢ ∑ i_1 ∈ range nH, CO i i_1 * ip (D (ee k) (gg 2 i_1)) (lc (range nH) (CO i) fun i => D (ee k) (gg 2 i)) = … -/ simp only [ipr b (b _)]
    simp only [f, mul_sum, sum_div]; symm; rw [s3]; /-> ⊢ ∑ k, ∑ i_1 ∈ range nH, ∑ j ∈ range nH, CO i i_1 * CO i j * (ip (D (ee k) (gg 2 i_1)) (D (ee k) (gg 2 j)) / 2) = ∑ x, ∑ x_1 ∈ range nH, ∑ i_1 ∈ range nH, CO i x_1 * (CO i i_1 * ip (D (ee x) (gg 2 x_1)) (D (ee x) (gg 2 i_1))) / 2 -/ scr
  --> ⊢ … = ∑ x ∈ range nH, ∑ x_1 ∈ range nH, CO i x * CO i x_1 * ∑ a ∈ range 6, ↑(ZZ a) * (ps 2 x x_1 * pot (pv 2 x x_1) (d3 a 2 x 2 x_1))
  · have e (s) := obW (CO i) (CO i) fun p q => ⟨GinvI (pv0 2 p q) _ s, Ginv (pv0 2 p q) _ s⟩
    --> e : ∀ (s : Space), ∫ (t : Space), ob (CO i) t * ob (CO i) t * (1 / ‖t - s‖) = ∑ p ∈ pq, CO i p.1 * CO i p.2 * ps 2 p.1 p.2 * pot (pv 2 p.1 p.2) (ds (md 2 p.1 2 p.2) s)
    simp only [e, pq, sum_product, mul_sum, dsc _ (P _), d3e]; symm; rw [s3]; /-> ⊢ ∑ k ∈ range 6, ∑ i_1 ∈ range nH, ∑ j ∈ range nH, CO i i_1 * CO i j * (↑(ZZ k) * (ps 2 i_1 j * pot (pv 2 i_1 j) (d3 k 2 i_1 2 j))) = ∑ x ∈ range 6, ∑ x_1 ∈ range nH, ∑ i_1 ∈ range nH, ↑(ZZ x) * (CO i x_1 * CO i i_1 * ps 2 x_1 i_1 * pot (pv 2 x_1 i_1) (d3 x 2 x_1 2 i_1)) -/ scr
lemma E2e : ∑ a ∈ range 14, ∑ b ∈ range 14, (4 * C4 a a b b - 2 * C4 a b b a) = ∑ p ∈ range nH, ∑ q ∈ range (p+1), tw p q * E2p p q := by
  have ds (p q) : DH p q = DH q p := by simp only [DH, mul_comm]
  let f (p q r s) := (4 * DH p q * DH r s - DH p r * DH q s - DH p s * DH q r) * ER p q r s
  trans ∑ p ∈ pq, ∑ r ∈ pq, f p.1 p.2 r.1 r.2
  --> ⊢ ∑ a ∈ range 14, ∑ b ∈ range 14, (4 * C4 a a b b - 2 * C4 a b b a) = ∑ p ∈ pq, ∑ r ∈ pq, f p.1 p.2 r.1 r.2
  · have e (a b) : 2 * C4 a b b a = C4 a b a b + C4 a b b a := by
      rw [two_mul]; congr 1; unfold C4; sc1; simp only [pq, sum_product]; rw [sum_comm]; sc1; sc1; rw [ER3]; /-> x✝⁵ : ℕ × ℕ;  x✝⁴ : x✝⁵ ∈ pq;  x✝² : x✝³ ∈ range nH;  x✝ : x✝¹ ∈ range nH  ⊢ CO a x✝⁵.1 * CO b x✝⁵.2 * CO b x✝¹ * CO a x✝³ * ER x✝⁵.1 x✝⁵.2 x✝³ x✝¹ = CO a x✝⁵.1 * CO b x✝⁵.2 * CO a x✝³ * CO b x✝¹ * ER x✝⁵.1 x✝⁵.2 x✝³ x✝¹ -/ ring
    simp only [e]; simp only [C4, mul_sum, ← sum_add_distrib, ← sum_sub_distrib]
    --> ⊢ ∑ x ∈ range 14, ∑ x_1 ∈ range 14, ∑ x_2 ∈ pq, ∑ x_3 ∈ pq, (4 * (CO x x_2.1 * CO x x_2.2 * CO x_1 x_3.1 * CO x_1 x_3.2 * ER x_2.1 x_2.2 x_3.1 x_3.2) - (CO x x_2.1 * CO x_1 x_2.2 * CO x x_3.1 * CO x_1 x_3.2 * ER x_2.1 x_2.2 x_3.1 x_3.2 + CO x x_2.1 * CO x_1 x_2.2 * CO x_1 x_3.1 * CO x x_3.2 * ER x_2.1 x_2.2 x_3.1 x_3.2)) = …
    rw [s3]; sc1; rw [s3]; sc1
    --> x✝³ : ℕ × ℕ;  x✝² : x✝³ ∈ pq;  x✝¹ : ℕ × ℕ;  x✝ : x✝¹ ∈ pq
    --> ⊢ ∑ i ∈ range 14, ∑ j ∈ range 14, (4 * (CO i x✝³.1 * CO i x✝³.2 * CO j x✝¹.1 * CO j x✝¹.2 * ER x✝³.1 x✝³.2 x✝¹.1 x✝¹.2) - (CO i x✝³.1 * CO j x✝³.2 * CO i x✝¹.1 * CO j x✝¹.2 * ER x✝³.1 x✝³.2 x✝¹.1 x✝¹.2 + CO i x✝³.1 * CO j x✝³.2 * CO j x✝¹.1 * CO i x✝¹.2 * ER x✝³.1 x✝³.2 x✝¹.1 x✝¹.2)) = f x✝³.1 x✝³.2 x✝¹.1 x✝¹.2
    simp only [f, DH, mul_assoc (4:ℝ), sum_mul_sum]; simp only [mul_sum, ← sum_sub_distrib, sum_mul]; /-> ⊢ … = ∑ x ∈ range 14, ∑ i ∈ range 14, (4 * (CO x x✝³.1 * CO x x✝³.2 * (CO i x✝¹.1 * CO i x✝¹.2)) - CO x x✝³.1 * CO x x✝¹.1 * (CO i x✝³.2 * CO i x✝¹.2) - CO x x✝³.1 * CO x x✝¹.2 * (CO i x✝³.2 * CO i x✝¹.1)) * ER x✝³.1 x✝³.2 x✝¹.1 x✝¹.2 -/ scr
  --> ⊢ ∑ p ∈ pq, ∑ r ∈ pq, f p.1 p.2 r.1 r.2 = ∑ p ∈ range nH, ∑ q ∈ range (p + 1), tw p q * E2p p q
  simp only [pq, sum_product]
  --> ⊢ ∑ x ∈ range nH, ∑ x_1 ∈ range nH, ∑ x_2 ∈ range nH, ∑ x_3 ∈ range nH, f x x_1 x_2 x_3 = …
  rw [← symsum _ _ fun p q => by sc1; sc1; simp only [f]; rw [ER2, ds p q]; /-> p q x✝³ : ℕ;  x✝² : x✝³ ∈ range nH;  x✝¹ : ℕ;  x✝ : x✝¹ ∈ range nH  ⊢ (4 * DH q p * DH x✝³ x✝¹ - DH p x✝³ * DH q x✝¹ - DH p x✝¹ * DH q x✝³) * ER q p x✝³ x✝¹ = (4 * DH q p * DH x✝³ x✝¹ - DH q x✝³ * DH p x✝¹ - DH q x✝¹ * DH p x✝³) * ER q p x✝³ x✝¹ -/ ring]
  --> ⊢ ∑ i ∈ range nH, ∑ j ∈ range (i + 1), tw i j * ∑ x ∈ range nH, ∑ x_1 ∈ range nH, f i j x x_1 = …
  refine sum_congr rfl fun p _ => sum_congr rfl fun q h => ?_
  --> p : ℕ;  x✝ : p ∈ range nH;  q : ℕ;  h : q ∈ range (p + 1)
  --> ⊢ tw p q * ∑ x ∈ range nH, ∑ x_1 ∈ range nH, f p q x x_1 = tw p q * E2p p q
  rw [E2p, if_pos (mem_range_succ_iff.1 h), ← symsum _ _ fun r s => by simp only [f]; rw [ER3, ds r s]; ring]; /-> ⊢ tw p q * ∑ i ∈ range nH, ∑ j ∈ range (i + 1), tw i j * f p q i j = tw p q * ∑ r ∈ range nH, ∑ s ∈ range (r + 1), tw r s * ((4 * DH p q * DH r s - DH p r * DH q s - DH p s * DH q r) * (ps 2 p q * ps 2 r s * pot (pv 2 p q + pv 2 r s) (d4 2 p q 2 r s))) -/ rfl
lemma uppb (H : ∀ a < 14, 0 < CG a nH) {Q : ℝ} (q : ∀ f, (molecule 28 14 nuclei).IsState f → Q ≤ (molecule 28 14 nuclei).energy f) : Q ≤ upper := by
  let J (a b : ℕ) := C4 (a%14) (a%14) (b%14) (b%14) - if (a < 14 ↔ b < 14) then C4 (a%14) (b%14) (b%14) (a%14) else 0
  refine (slater (n := 27) (φ := fun i => ob (CO (i.val % 14))) (fun _ => obh _) (fun a b e => by
    --> a b : Fin (27 + 1);  e : ↑a < 14 ↔ ↑b < 14
    --> ⊢ ip (ob (CO (↑a % 14))) (ob (CO (↑b % 14))) = if a = b then 1 else 0
    rw [coo H (by omega) (by omega)]; exact if_congr (by omega) rfl rfl) q (fun a b => J a b) (fun a b => by simp only [C4e, J]) fun a b =>
      congrArg₂ (· - ·) (C4s _ _ _ _) (if_congr Iff.comm (C4s _ _ _ _) rfl)).trans_eq ?_
  --> ⊢ Enn + ∑ i, (TT (ob (CO (↑i % 14))) (ob (CO (↑i % 14))) - ∑ a ∈ range 6, ↑(ZZ a) * ∫ (t : Space), ob (CO (↑i % 14)) t * ob (CO (↑i % 14)) t * (1 / ‖t - P a‖)) + (∑ a, ∑ b, J ↑a ↑b) / 2 = upper
  have S (f : ℕ → ℝ) : ∑ i : Fin (27+1), f i = ∑ i ∈ range 14, (f i + f (14+i)) := by
    rw [← Finset.sum_range, sum_add_distrib]; /-> ⊢ ∑ i ∈ range (27 + 1), f i = ∑ x ∈ range 14, f x + ∑ x ∈ range 14, f (14 + x) -/ exact sum_range_add f 14 14
  rw [upper, ← E1e, ← E2e]; refine congrArg₂ (fun a b => Enn + a + b/2) ?_ ?_
  --> ⊢ … = 2 * ∑ i ∈ range 14, (TT (ob (CO i)) (ob (CO i)) - ∑ a ∈ range 6, ↑(ZZ a) * ∫ (t : Space), ob (CO i) t * ob (CO i) t * (1 / ‖t - P a‖))
  · rw [S fun i => TT (ob (CO (i%14))) (ob (CO (i%14))) - ∑ a ∈ range 6, ZZ a * ∫ t, ob (CO (i%14)) t * ob (CO (i%14)) t * (1/‖t - P a‖), mul_sum]
    --> ⊢ ∑ i ∈ range 14, ((TT (ob (CO (i % 14))) (ob (CO (i % 14))) - ∑ a ∈ range 6, ↑(ZZ a) * ∫ (t : Space), ob (CO (i % 14)) t * ob (CO (i % 14)) t * (1 / ‖t - P a‖)) + (TT (ob (CO ((14 + i) % 14))) (ob (CO ((14 + i) % 14))) - ∑ a ∈ range 6, ↑(ZZ a) * ∫ (t : Space), ob (CO ((14 + i) % 14)) t * ob (CO ((14 + i) % 14)) t * (1 / ‖t - P a‖))) = ∑ i ∈ range 14, 2 * …
    exact sum_congr rfl fun i h => by rw [Nat.add_mod_left, Nat.mod_eq_of_lt (mem_range.1 h), two_mul]
  --> ⊢ ∑ a, ∑ b, J ↑a ↑b = ∑ a ∈ range 14, ∑ b ∈ range 14, (4 * C4 a a b b - 2 * C4 a b b a)
  · rw [S fun a => ∑ b : Fin (27+1), J a b]; refine sum_congr rfl fun a ha => ?_
    --> a : ℕ;  ha : a ∈ range 14
    --> ⊢ ∑ b, J a ↑b + ∑ b, J (14 + a) ↑b = ∑ b ∈ range 14, (4 * C4 a a b b - 2 * C4 a b b a)
    rw [S, S, ← sum_add_distrib]; refine sum_congr rfl fun b hb => ?_
    --> b : ℕ;  hb : b ∈ range 14
    --> ⊢ J a b + J a (14 + b) + (J (14 + a) b + J (14 + a) (14 + b)) = 4 * C4 a a b b - 2 * C4 a b b a
    rw [mem_range] at ha hb
    --> ha : a < 14;  hb : b < 14
    simp [J, ha, hb, Nat.mod_eq_of_lt ha, Nat.mod_eq_of_lt hb]; /-> ⊢ C4 a a b b - C4 a b b a + C4 a a b b + (C4 a a b b + (C4 a a b b - C4 a b b a)) = 4 * C4 a a b b - 2 * C4 a b b a -/ ring
lemma both (h : Facts) : lower ≤ quantity ∧ quantity ≤ upper := by
  obtain ⟨⟨k, g, u, s⟩, p1, p2, p3, p4, p5, c, gp, o1, o2, t, -, H, -⟩ := h
  --> k : kap < 1;  g : 0 ≤ gam;  u : nU ≤ nB;  s : 6 ≤ nS
  --> p1 : psd nB fun k l => dl k l - (mg * RD k l - ∑ a ∈ range nP, XM a l * XRD a k)
  --> p2 : psd nB fun i j => mg * RR i j - ∑ a ∈ range nP, XM a i * XR a j + ∑ a ∈ range nP, PM a i * PM a j - dl i j
  --> p3 : psd nE fun k l => dl k l - ∑ j ∈ range nE, R1 l j * RM k j
  --> p4 : psd nK fun k l => dl k l - ∑ j ∈ range nK, R2 l j * RS k j
  --> p5 : psd nK fun a b => gam * ∑ k ∈ range nK, R2 k a * R2 k b + ∑ k ∈ range nE, RQ k a * RQ k b + ∑ k ∈ range (sz 9), LM k a * LM k b - ∑ k ∈ range nP, dl k a * dl k b
  --> c : 0 < cn;  gp : (∀ i < nU, Numerics.gp 1 i < nS) ∧ ∀ i < nC, Numerics.gp 3 i < nS
  --> o1 : c0 + se 0 ≤ -∑ a ∈ range nS, Hf (-1) a 0 (uout a)
  --> o2 : ∀ t < 2, blim t ≤ ∑ i ∈ range nB, min (bc t i) 0 * rexp (-uout (Numerics.gp 1 i) / gv 1 i)
  --> t : ∀ t < 3, ∀ w < 8, tree t (root t) 0 0 0 1048576 1048576 1048576 w 200 = 0
  --> H : ∀ a < 14, 0 < CG a nH
  have K : F2 := ⟨u, s, gp, o1, o2, t⟩
  have L : lower ∈ lowerBounds ((molecule 28 14 nuclei).energy '' {ψ | (molecule 28 14 nuclei).IsState ψ}) := by
    rintro _ ⟨ψ, h, rfl⟩; /-> ψ : (Fin 28 → Space) → ℝ;  h : ψ ∈ {ψ | (molecule 28 14 nuclei).IsState ψ}  ⊢ lower ≤ (molecule 28 14 nuclei).energy ψ -/ exact lowb ⟨k, g, p1, p2, p3, p4, p5, K.w1, K.w2⟩ K c h
  refine ⟨le_csInf ?_ L, uppb H fun f h => csInf_le ⟨_, L⟩ ⟨f, h, rfl⟩⟩
  --> ⊢ ((molecule 28 14 nuclei).energy '' {ψ | (molecule 28 14 nuclei).IsState ψ}).Nonempty
  by_contra e
  --> e : ¬((molecule 28 14 nuclei).energy '' {ψ | (molecule 28 14 nuclei).IsState ψ}).Nonempty  ⊢ False
  linarith [uppb H (Q := upper+1) fun f h => (e ⟨_, f, h, rfl⟩).elim]
theorem main : Facts → Claim (-377.5326) ∧ ¬Claim (-352.5205) := by
  intro h
  --> h : Facts
  obtain ⟨a, b⟩ := both h
  --> a : lower ≤ quantity;  b : quantity ≤ upper
  obtain ⟨-, -, -, -, -, -, -, -, -, -, -, l, -, u, -⟩ := h
  --> l : -377.5326 ≤ lower;  u : upper < -352.5205
  exact ⟨le_trans l a, not_le.2 (b.trans_lt u)⟩
```
